# Kitaev's honeycomb model: bounds proved in Lean

## Problem

I want a rigorous lower bound on the ground-state energy per site of Kitaev's honeycomb model, in its gapless spin-liquid phase. Each site has a spin 1/2 and one bond of each of three kinds, x, y and z. With Pauli matrices, the Hamiltonian has the term −σˣσˣ on each x bond, −σʸσʸ on each y bond and −1.2 σᶻσᶻ on each z bond. The lattice is periodic, with L × L cells of two sites each, in the limit of large L. The known value, from Kitaev's exact solution, is -0.8434089342047.

## Result

The exact value is -0.84340893420467240812320736636218492465034951525516138742191270439741736640809… The proved lower and upper bounds agree to 1379999 decimal places. The bounds differ by 1.2e-1380000 of the size of the lower one. The known value quoted above is only approximate.

## The claim in Lean 4

```lean
import Mathlib

open scoped Matrix

/-- The coupling on the z bonds. On the x and y bonds it is 1. -/
noncomputable def zCoupling : ℝ := 1.2

/-- Operators on spins 1/2 at the sites `Λ`. In a basis state each spin is up (0) or down (1). -/
abbrev Operator (Λ : Type) := Matrix (Λ → Fin 2) (Λ → Fin 2) ℂ

/-- The Pauli matrices σˣ, σʸ and σᶻ. -/
noncomputable def pauliMatrix : Fin 3 → Matrix (Fin 2) (Fin 2) ℂ :=
  ![!![0, 1; 1, 0], !![0, -Complex.I; Complex.I, 0], !![1, 0; 0, -1]]

/-- Pauli matrix `a`, acting on the spin at site `x`. -/
noncomputable def pauli {Λ : Type} [Fintype Λ] [DecidableEq Λ] (a : Fin 3) (x : Λ) : Operator Λ :=
  .of fun s t => if ∀ y, y ≠ x → s y = t y then pauliMatrix a (s x) (t x) else 0

/-- A site of the periodic honeycomb lattice is given by its cell and its sublattice. -/
abbrev Site (L : ℕ) := ZMod L × ZMod L × Fin 2

noncomputable def hamiltonian (L : ℕ) [NeZero L] : Operator (Site L) :=
  -∑ i, ∑ j,
    (pauli 0 (i, j, 0) * pauli 0 (i + 1, j, 1) + pauli 1 (i, j, 0) * pauli 1 (i, j + 1, 1) +
      zCoupling • (pauli 2 (i, j, 0) * pauli 2 (i, j, 1)))

/-- `ψ` is a normalised state, given by its amplitude on each basis state. -/
def IsState {B : Type} [Fintype B] (ψ : B → ℂ) : Prop :=
  ∑ s, ‖ψ s‖ ^ 2 = 1

/-- The mean of the operator `A` in the state `ψ`. -/
noncomputable def mean {B : Type} [Fintype B] (A : Matrix B B ℂ) (ψ : B → ℂ) : ℝ :=
  (star ψ ⬝ᵥ A *ᵥ ψ).re

/-- On every large enough lattice, every state's energy per site is at least `bound`. -/
def Claim (bound : ℝ) : Prop :=
  ∀ᶠ L : ℕ in Filter.atTop, ∀ [NeZero L], ∀ ψ, IsState ψ →
    2 * L ^ 2 * bound ≤ mean (hamiltonian L) ψ
```

No numerical facts are assumed, so `Facts` below is just `True`.

## Proof

Comments that start with `-->` or `/->` are Lean's own output: what is new in the first goal and its hypotheses before the next tactic, apart from very long entries. In them, … is a subterm that hasn't changed since that goal or hypothesis was last shown.

```lean
/-! ## Averages over the circle and the torus -/
noncomputable section
namespace Kitaev
open Real Set Filter Topology MeasureTheory

section
variable {f g : ℝ → ℝ} {a b x : ℝ}
lemma d_eq (h : HasDerivAt f a x) (e : a = b) : HasDerivAt f b x := e ▸ h
lemma d_const : HasDerivAt (fun _ => a) 0 x := hasDerivAt_const _ _
lemma d_id : HasDerivAt (fun x => x) 1 x := hasDerivAt_id _
lemma d_sin : HasDerivAt (fun x => sin x) (cos x) x := hasDerivAt_sin _
lemma d_cos : HasDerivAt (fun x => cos x) (-sin x) x := hasDerivAt_cos _
variable (h : HasDerivAt f a x) (k : HasDerivAt g b x)
include h
lemma d_neg : HasDerivAt (fun x => -f x) (-a) x := h.neg
lemma d_pow {n : ℕ} : HasDerivAt (fun x => f x ^ n) (n * f x ^ (n-1) * a) x := h.pow n
lemma d_divc : HasDerivAt (fun x => f x / b) (a / b) x := h.div_const b
lemma d_sqrt (e : f x ≠ 0) : HasDerivAt (fun x => √(f x)) (a / (2 * √(f x))) x := h.sqrt e
include k
lemma d_add : HasDerivAt (fun x => f x + g x) (a + b) x := h.add k
lemma d_sub : HasDerivAt (fun x => f x - g x) (a - b) x := h.sub k
lemma d_mul : HasDerivAt (fun x => f x * g x) (a * g x + f x * b) x := h.mul k
lemma d_div (e : g x ≠ 0) : HasDerivAt (fun x => f x / g x) ((a * g x - f x * b) / g x ^ 2) x :=
  h.div k e
end

syntax "diff_step" : tactic
macro_rules | `(tactic| diff_step) => `(tactic| first
  | with_reducible first | exact d_const | exact d_id | exact d_sin | exact d_cos | assumption
  | (with_reducible first | apply d_add | apply d_sub | apply d_mul); diff_step; diff_step
  | (with_reducible first | apply d_neg | apply d_pow | apply d_divc); diff_step
  | (with_reducible apply d_div); diff_step; diff_step; first | assumption | positivity
  | (with_reducible apply d_sqrt); diff_step; first | assumption | positivity)
/-- Differentiates, and leaves the equation between the two forms of the derivative. -/
macro "diff" : tactic => `(tactic| (apply d_eq; diff_step; try push_cast))

def av (f : ℝ → ℝ) : ℝ := (∫ x in 0..2*π, f x) / (2*π)
def av2 (f : ℝ → ℝ → ℝ) : ℝ := av fun x => av fun y => f x y

@[fun_prop] lemma av_cont {X : Type} [TopologicalSpace X] {f : X → ℝ → ℝ}
    (h : Continuous fun p : X × ℝ => f p.1 p.2) : Continuous fun x => av (f x) :=
  (intervalIntegral.continuous_parametric_intervalIntegral_of_continuous' h _ _).div_const _

section
variable {f g : ℝ → ℝ}
@[simp] lemma av_const (c : ℝ) : av (fun _ => c) = c := by simp [av]
lemma av_mul (c : ℝ) : av (fun x => c * f x) = c * av f := by simp [av, mul_div_assoc]
lemma av_add (h : Continuous f := by fun_prop) (k : Continuous g := by fun_prop) :
    av (fun x => f x + g x) = av f + av g := by
  simp only [av, intervalIntegral.integral_add (h.intervalIntegrable _ _) (k.intervalIntegrable _ _), add_div]
lemma av_mono (e : ∀ x, f x ≤ g x) (h : Continuous f := by fun_prop) (k : Continuous g := by fun_prop) :
    av f ≤ av g :=
  div_le_div_of_nonneg_right (intervalIntegral.integral_mono (by positivity)
    (h.intervalIntegrable _ _) (k.intervalIntegrable _ _) e) (by positivity)
lemma av_exact (d : ∀ x, HasDerivAt f (g x) x) (k : Continuous g) (e : f (2*π) = f 0) : av g = 0 := by
  simp [av, intervalIntegral.integral_eq_sub_of_hasDerivAt (fun x _ => d x) (k.intervalIntegrable _ _), e]
end

lemma av_deriv {F G : ℝ → ℝ → ℝ} {U : Set ℝ} {z : ℝ} (hU : U ∈ 𝓝 z) (hF : ∀ x ∈ U, Continuous (F x))
    (hG : ∀ x ∈ U, ∀ t, ContinuousAt (fun p : ℝ × ℝ => G p.1 p.2) (x, t))
    (d : ∀ x ∈ U, ∀ t, HasDerivAt (F · t) (G x t) x) : HasDerivAt (fun x => av (F x)) (av (G z)) z := by
  obtain ⟨s, h1, h2, h3⟩ := local_compact_nhds hU
  --> s : Set ℝ;  h1 : s ∈ 𝓝 z;  h2 : s ⊆ U;  h3 : IsCompact s
  obtain ⟨C, hC⟩ := (h3.prod (isCompact_uIcc (a := 0) (b := 2*π))).exists_bound_of_continuousOn
    (f := fun p => G p.1 p.2) fun p hp => (hG _ (h2 hp.1) _).continuousWithinAt
  --> C : ℝ;  hC : ∀ x ∈ s ×ˢ uIcc 0 (2 * π), ‖G x.1 x.2‖ ≤ C
  have hz := mem_of_mem_nhds hU
  --> hz : z ∈ U
  have : Continuous (G z) := continuous_iff_continuousAt.2 fun t =>
    (hG z hz t).comp (f := fun t => (z, t)) (by fun_prop)
  exact (intervalIntegral.hasDerivAt_integral_of_dominated_loc_of_deriv_le (F' := G) (bound := fun _ => C) h1
    (eventually_of_mem hU fun x hx => (hF x hx).aestronglyMeasurable) ((hF z hz).intervalIntegrable _ _)
    this.aestronglyMeasurable (.of_forall fun t ht x hx => hC (x, t) ⟨hx, uIoc_subset_uIcc ht⟩)
    intervalIntegrable_const (.of_forall fun t _ x hx => d x (h2 hx) t)).2.div_const _

section
variable {f g : ℝ → ℝ → ℝ}
@[simp] lemma av2_const (c : ℝ) : av2 (fun _ _ => c) = c := by simp [av2]
lemma av2_mul (c : ℝ) : av2 (fun x y => c * f x y) = c * av2 f := by simp [av2, av_mul]
lemma av2_add (h : Continuous fun p : ℝ × ℝ => f p.1 p.2 := by fun_prop)
    (k : Continuous fun p : ℝ × ℝ => g p.1 p.2 := by fun_prop) :
    av2 (fun x y => f x y + g x y) = av2 f + av2 g := by
  unfold av2; rw [← av_add]; congr 1; ext x; /-> x : ℝ  ⊢ (av fun y => (fun x y => f x y + g x y) x y) = (av fun y => f x y) + av fun y => g x y -/ rw [av_add]
lemma av2_mono (e : ∀ x y, f x y ≤ g x y) (h : Continuous fun p : ℝ × ℝ => f p.1 p.2 := by fun_prop)
    (k : Continuous fun p : ℝ × ℝ => g p.1 p.2 := by fun_prop) : av2 f ≤ av2 g :=
  av_mono fun x => av_mono (e x)
end

lemma av2_sum {X : Type} (s : Finset X) {f : X → ℝ → ℝ → ℝ}
    (h : ∀ i, Continuous fun p : ℝ × ℝ => f i p.1 p.2 := by fun_prop) :
    av2 (fun x y => ∑ i ∈ s, f i x y) = ∑ i ∈ s, av2 (f i) := by
  induction s using Finset.cons_induction with
  --> ⊢ (av2 fun x y => ∑ i ∈ ∅, f i x y) = ∑ i ∈ ∅, av2 (f i)
  | empty => simp
  --> a : X;  h✝ : a ∉ s;  ih : (av2 fun x y => ∑ i ∈ s, f i x y) = ∑ i ∈ s, av2 (f i)
  --> ⊢ (av2 fun x y => ∑ i ∈ Finset.cons a s h✝, f i x y) = ∑ i ∈ Finset.cons a s h✝, av2 (f i)
  | cons a s _ ih => simp only [Finset.sum_cons]; /-> ⊢ (av2 fun x y => f a x y + ∑ i ∈ s, f i x y) = av2 (f a) + ∑ i ∈ s, av2 (f i) -/ rw [av2_add, ih]

lemma av_cos (a : ℝ) (n : ℤ) : av (fun x => cos (a + n * x)) = if n = 0 then cos a else 0 := by
  split_ifs with h
  --> h : n = 0  ⊢ (av fun x => cos (a + ↑n * x)) = cos a
  · simp [h]
  --> h : ¬n = 0  ⊢ (av fun x => cos (a + ↑n * x)) = 0
  · refine av_exact (f := fun x => sin (a + n * x) / n) (fun x => ?_) (by fun_prop) (by simp)
    --> x : ℝ  ⊢ HasDerivAt (fun x => sin (a + ↑n * x) / ↑n) (cos (a + ↑n * x)) x
    exact d_eq (((d_id.const_mul (n : ℝ)).const_add a).sin.div_const _) (by field_simp)

def ph (p : ℤ × ℤ) (x y : ℝ) : ℝ := p.1 * x + p.2 * y

lemma av2_cos (p : ℤ × ℤ) : av2 (fun x y => cos (ph p x y)) = if p = 0 then 1 else 0 := by
  have := av_cos 0 p.1
  --> this : (av fun x => cos (0 + ↑p.1 * x)) = if p.1 = 0 then cos 0 else 0
  simp only [zero_add] at this
  --> this : (av fun x => cos (↑p.1 * x)) = if p.1 = 0 then cos 0 else 0
  simp only [av2, ph, av_cos]
  --> ⊢ (av fun x => if p.2 = 0 then cos (↑p.1 * x) else 0) = if p = 0 then 1 else 0
  by_cases h : p.2 = 0 <;> simp [h, this, Prod.ext_iff]

/-- A quarter of the squared dispersion, for `J = 2 z`, in terms of two cosines. -/
def Q (z c d : ℝ) : ℝ := z^2 + c^2 + 2*z*c*d
/-- Minus the ground-state energy per site, for `J = 2 z`. -/
def w (z : ℝ) : ℝ := av2 fun x y => √(Q z (cos x) (cos y))

lemma Q_eq (z c y : ℝ) : Q z c (cos y) = (c + z * cos y)^2 + (z * sin y)^2 := by
  unfold Q; /-> ⊢ z ^ 2 + c ^ 2 + 2 * z * c * cos y = (c + z * cos y) ^ 2 + (z * sin y) ^ 2 -/ linear_combination -z^2 * sin_sq_add_cos_sq y
lemma w_nonneg (z : ℝ) : 0 ≤ w z := by
  rw [← av2_const 0]; unfold w Q; /-> ⊢ (av2 fun x x_1 => 0) ≤ av2 fun x y => √(z ^ 2 + cos x ^ 2 + 2 * z * cos x * cos y) -/ exact av2_mono fun _ _ => sqrt_nonneg _

end Kitaev
end

/-! ## Fourier bounds, and Lieb's flux theorem for one-particle density matrices -/
noncomputable section
namespace Kitaev
open Real Finset Matrix

/-- The dispersion. -/
def disp (z x y : ℝ) : ℝ := 2 * √(Q z (cos x) (cos y))
lemma av_disp (z : ℝ) : av2 (fun x y => disp z x y) = 2 * w z := av2_mul 2

lemma phase (z x y : ℝ) : ∃ δ, disp z x y * cos δ = 2 * cos x + 2 * z * cos y ∧ disp z x y * sin δ = 2 * z * sin y := by
  let f : ℂ := ⟨cos x + z * cos y, z * sin y⟩
  have : disp z x y = 2 * ‖f‖ := by rw [disp, Q_eq, Complex.norm_eq_sqrt_sq_add_sq]
  exact ⟨f.arg, by simp [this, mul_assoc, f, mul_add]⟩

lemma waves {X : Type} {u : Finset X} {O A B : X → X → ℝ}
    (h : ∀ s t : X → ℝ, 0 ≤ ∑ x ∈ u, ∑ y ∈ u, (s x * s y * A x y + t x * t y * B x y - 2 * s x * t y * O x y))
    (α β : X → ℝ) : 2 * ∑ x ∈ u, ∑ y ∈ u, O x y * cos (α x - β y) ≤
      ∑ x ∈ u, ∑ y ∈ u, (A x y * cos (α x - α y) + B x y * cos (β x - β y)) := by
  rw [← sub_nonneg]
  --> ⊢ 0 ≤ … - 2 * ∑ x ∈ u, ∑ y ∈ u, O x y * cos (α x - β y)
  refine (add_nonneg (h (cos ∘ α) (cos ∘ β)) (h (sin ∘ α) (sin ∘ β))).trans_eq ?_
  --> ⊢ ∑ x ∈ u, ∑ y ∈ u, ((cos ∘ α) x * (cos ∘ α) y * A x y + (cos ∘ β) x * (cos ∘ β) y * B x y - 2 * (cos ∘ α) x * (cos ∘ β) y * O x y) + ∑ x ∈ u, ∑ y ∈ u, ((sin ∘ α) x * (sin ∘ α) y * A x y + (sin ∘ β) x * (sin ∘ β) y * B x y - 2 * (sin ∘ α) x * (sin ∘ β) y * O x y) = …
  simp only [Finset.mul_sum, ← sum_add_distrib, ← sum_sub_distrib, cos_sub, Function.comp]
  congr! 2; /-> x✝¹ : X;  a✝¹ : x✝¹ ∈ u;  x✝ : X;  a✝ : x✝ ∈ u  ⊢ (long) -/ ring

/-- The hopping amplitude, in brick-wall coordinates. -/
def hop (z : ℝ) (p : ℤ × ℤ) : ℝ :=
  (if p = (1, 0) then 1 else 0) + (if p = (-1, 0) then 1 else 0) + 2 * z * if p = (0, 1) then 1 else 0
lemma ph_sub (p q : ℤ × ℤ) (x y : ℝ) : ph (p - q) x y = ph p x y - ph q x y := by simp [ph]; /-> ⊢ (↑p.1 - ↑q.1) * x + (↑p.2 - ↑q.2) * y = ↑p.1 * x + ↑p.2 * y - (↑q.1 * x + ↑q.2 * y) -/ ring

lemma fourier_le {X : Type} [DecidableEq X] {u : Finset X} {O : X → X → ℝ} (z : ℝ) (p q : X → ℤ × ℤ)
    (h : ∀ s t : X → ℝ, 0 ≤ ∑ x ∈ u, ∑ y ∈ u, (s x * s y * (if x = y then 1 else 0) +
      t x * t y * (if x = y then 1 else 0) - 2 * s x * t y * O x y)) :
    ∑ a ∈ u, ∑ b ∈ u, O a b * hop z (p a - q b) ≤ #u * (2 * w z) := by
  have e (p : ℤ × ℤ) : hop z p = av2 fun x y => cos (ph (p - (1, 0)) x y) + cos (ph (p - (-1, 0)) x y) +
      2 * z * cos (ph (p - (0, 1)) x y) := by
    simp only [hop, ← sub_eq_zero (a := p), ← av2_cos, ← av2_mul]
    --> ⊢ (((av2 fun x y => cos (ph (p - (1, 0)) x y)) + av2 fun x y => cos (ph (p - (-1, 0)) x y)) + av2 fun x y => 2 * z * cos (ph (p - (0, 1)) x y)) = …
    unfold ph; /-> ⊢ (((av2 fun x y => cos (↑(p - (1, 0)).1 * x + ↑(p - (1, 0)).2 * y)) + av2 fun x y => cos (↑(p - (-1, 0)).1 * x + ↑(p - (-1, 0)).2 * y)) + av2 fun x y => 2 * z * cos (↑(p - (0, 1)).1 * x + ↑(p - (0, 1)).2 * y)) = av2 fun x y => cos (↑(p - (1, 0)).1 * x + ↑(p - (1, 0)).2 * y) + cos (↑(p - (-1, 0)).1 * x + ↑(p - (-1, 0)).2 * y) + 2 * z * cos (↑(p - (0, 1)).1 * x + ↑(p - (0, 1)).2 * y) -/ rw [← av2_add, ← av2_add]
  simp only [e, ← av_disp, ← av2_mul, ← sum_product']
  --> ⊢ (∑ x ∈ u ×ˢ u, av2 fun x_1 y => O x.1 x.2 * (cos (ph (p x.1 - q x.2 - (1, 0)) x_1 y) + cos (ph (p x.1 - q x.2 - (-1, 0)) x_1 y) + 2 * z * cos (ph (p x.1 - q x.2 - (0, 1)) x_1 y))) ≤ av2 fun x y => ↑(#u) * disp z x y
  rw [← av2_sum _ (by unfold ph; /-> ⊢ ∀ (i : X × X), Continuous fun p_1 => O i.1 i.2 * (cos (↑(p i.1 - q i.2 - (1, 0)).1 * p_1.1 + ↑(p i.1 - q i.2 - (1, 0)).2 * p_1.2) + cos (↑(p i.1 - q i.2 - (-1, 0)).1 * p_1.1 + ↑(p i.1 - q i.2 - (-1, 0)).2 * p_1.2) + 2 * z * cos (↑(p i.1 - q i.2 - (0, 1)).1 * p_1.1 + ↑(p i.1 - q i.2 - (0, 1)).2 * p_1.2)) -/ fun_prop)]
  --> ⊢ (av2 fun x y => ∑ i ∈ u ×ˢ u, O i.1 i.2 * (cos (ph (p i.1 - q i.2 - (1, 0)) x y) + cos (ph (p i.1 - q i.2 - (-1, 0)) x y) + 2 * z * cos (ph (p i.1 - q i.2 - (0, 1)) x y))) ≤ av2 fun x y => ↑(#u) * disp z x y
  refine av2_mono (fun x y => ?_) (by unfold ph; fun_prop) (by unfold disp Q; /-> ⊢ Continuous fun p => ↑(#u) * (2 * √(z ^ 2 + cos p.1 ^ 2 + 2 * z * cos p.1 * cos p.2)) -/ fun_prop)
  --> x y : ℝ  ⊢ … ≤ ↑(#u) * disp z x y
  obtain ⟨δ, h1, h2⟩ := phase z x y
  --> δ : ℝ;  h1 : disp z x y * cos δ = 2 * cos x + 2 * z * cos y;  h2 : disp z x y * sin δ = 2 * z * sin y
  have e (p : ℤ × ℤ) : cos (ph (p - (1, 0)) x y) + cos (ph (p - (-1, 0)) x y) + 2 * z * cos (ph (p - (0, 1)) x y) =
      cos (ph p x y - δ) * disp z x y := by
    simp only [ph_sub, cos_sub]; generalize ph p x y = t
    --> t : ℝ
    --> ⊢ cos t * cos (ph (1, 0) x y) + sin t * sin (ph (1, 0) x y) + (cos t * cos (ph (-1, 0) x y) + sin t * sin (ph (-1, 0) x y)) + 2 * z * (cos t * cos (ph (0, 1) x y) + sin t * sin (ph (0, 1) x y)) = (cos t * cos δ + sin t * sin δ) * disp z x y
    simp [ph]; /-> ⊢ cos t * cos x + sin t * sin x + (cos t * cos x + -(sin t * sin x)) + 2 * z * (cos t * cos y + sin t * sin y) = … -/ linear_combination -cos t * h1 - sin t * h2
  have := waves h (fun a => ph (p a) x y) fun b => ph (q b) x y + δ
  --> this : 2 * ∑ x_1 ∈ u, ∑ y_1 ∈ u, O x_1 y_1 * cos (ph (p x_1) x y - (ph (q y_1) x y + δ)) ≤ ∑ x_1 ∈ u, ∑ y_1 ∈ u, ((if x_1 = y_1 then 1 else 0) * cos (ph (p x_1) x y - ph (p y_1) x y) + (if x_1 = y_1 then 1 else 0) * cos (ph (q x_1) x y + δ - (ph (q y_1) x y + δ)))
  simp only [e]; simp only [← mul_assoc, ← Finset.sum_mul, sum_product, ph_sub, sub_sub]
  --> ⊢ (∑ x_1 ∈ u, ∑ x_2 ∈ u, O x_1 x_2 * cos (ph (p x_1) x y - (ph (q x_2) x y + δ))) * disp z x y ≤ ↑(#u) * disp z x y
  simp +contextual [sum_add_distrib] at this
  --> this : 2 * ∑ x_1 ∈ u, ∑ y_1 ∈ u, O x_1 y_1 * cos (ph (p x_1) x y - (ph (q y_1) x y + δ)) ≤ ↑(#u) + ↑(#u)
  exact mul_le_mul_of_nonneg_right (by linarith) (by unfold disp; /-> ⊢ 0 ≤ 2 * √(Q z (cos x) (cos y)) -/ positivity)

section
variable {κ ι : Type} [Fintype κ] [DecidableEq κ] [Fintype ι] [DecidableEq ι]

/-- `G + i S` is unitary. -/
structure Pair (G S : Matrix κ κ ℝ) : Prop where
  g : Gᵀ = G
  s : Sᵀ = S
  c : G * S = S * G
  u : G * G + S * S = 1

open scoped MatrixOrder in
/-- Reflection positivity. `R` is `1` on one side of a cut and `-1` on the other. -/
lemma cut (ι : Type) [Fintype ι] {Γ R : Matrix κ κ ℝ} (g : Γᵀ = Γ) (g2 : Γ * Γ = 1) (r : Rᵀ = R) (r2 : R * R = 1) :
    ∃ G S : Matrix κ κ ℝ, Pair G S ∧ (∀ (e : ℝ) (a b : Matrix κ ι ℝ), e * e = 1 → R * a = e • a → R * b = e • b → aᵀ * G * b = aᵀ * Γ * b) ∧
    ∀ a b : Matrix κ ι ℝ, R * a = (1:ℝ) • a → R * b = (-1:ℝ) • b →
      2 * trace (aᵀ * Γ * b) ≤ trace (aᵀ * S * a) + trace (bᵀ * S * b) := by
  let G := (2⁻¹:ℝ) • (Γ + R * Γ * R); let O := (2⁻¹:ℝ) • (Γ - R * Γ * R)
  have h2 : R * Γ * R * (R * Γ * R) = 1 := by
    rw [show R * Γ * R * (R * Γ * R) = R * (Γ * (R * R) * Γ) * R by simp only [mul_assoc]]; /-> ⊢ R * (Γ * (R * R) * Γ) * R = 1 -/ simp [r2, g2]
  have h1 : (R * Γ * R)ᵀ = R * Γ * R := by simp [r, g, mul_assoc]
  have ab {e f : ℝ} {a b : Matrix κ ι ℝ} (ha : R * a = e • a) (hb : R * b = f • b) :
      aᵀ * (R * Γ * R) * b = (f * e) • (aᵀ * Γ * b) := by
    rw [show aᵀ * (R * Γ * R) * b = (R * a)ᵀ * Γ * (R * b) by simp [r, Matrix.mul_assoc], ha, hb]; /-> ⊢ (e • a)ᵀ * Γ * f • b = (f * e) • (aᵀ * Γ * b) -/ simp [smul_smul]
  have hO : IsSelfAdjoint O := by show Oᵀ = O; simp only [O, transpose_smul, transpose_sub, h1, g]
  have e : G * G + O * O = 1 := by
    simp only [G, O, smul_mul_smul, add_mul, mul_add, sub_mul, mul_sub, h2, g2]; /-> ⊢ (2⁻¹ * 2⁻¹) • (1 + R * Γ * R * Γ + (Γ * (R * Γ * R) + 1)) + (2⁻¹ * 2⁻¹) • (1 - R * Γ * R * Γ - (Γ * (R * Γ * R) - 1)) = 1 -/ module
  have sq : cfc (abs : ℝ → ℝ) O = cfc Real.sqrt (O^2) := by rw [← cfc_comp_pow ..]; /-> ⊢ cfc abs O = cfc (fun x => √(x ^ 2)) O -/ simp [sqrt_sq_eq_abs]
  refine ⟨G, cfc (abs : ℝ → ℝ) O, ⟨by simp only [G, transpose_smul, transpose_add, h1, g],
    (cfc_predicate (abs : ℝ → ℝ) O : IsSelfAdjoint _), ?_, ?_⟩, fun e a b he ha hb => ?_, fun a b ha hb => ?_⟩
  --> ⊢ G * cfc abs O = cfc abs O * G
  · rw [sq, pow_two, eq_sub_of_add_eq' e]
    --> ⊢ G * cfc sqrt (1 - G * G) = cfc sqrt (1 - G * G) * G
    exact (Commute.cfc_real (by simp [Commute, SemiconjBy, sub_mul, mul_sub, mul_assoc]) _).symm
  --> ⊢ G * G + cfc abs O * cfc abs O = 1
  · rw [← cfc_mul .., ← e]; simp only [abs_mul_abs_self]; /-> ⊢ G * G + cfc (fun x => x * x) O = G * G + O * O -/ rw [cfc_mul .., cfc_id' ..]
  --> e : ℝ;  a b : Matrix κ ι ℝ;  he : e * e = 1;  ha : R * a = e • a;  hb : R * b = e • b
  --> ⊢ aᵀ * G * b = aᵀ * Γ * b
  · simp only [G, Matrix.mul_smul, Matrix.smul_mul, Matrix.mul_add, Matrix.add_mul, ab ha hb, he]; /-> ⊢ 2⁻¹ • (aᵀ * Γ * b + 1 • (aᵀ * Γ * b)) = aᵀ * Γ * b -/ module
  --> a b : Matrix κ ι ℝ;  ha : R * a = 1 • a;  hb : R * b = -1 • b
  --> ⊢ 2 * (aᵀ * Γ * b).trace ≤ (aᵀ * cfc abs O * a).trace + (bᵀ * cfc abs O * b).trace
  · have p (c : ℝ) (hc : |c| = 1) : 0 ≤ trace ((a + c • b)ᵀ * (cfc (abs : ℝ → ℝ) O - c • O) * (a + c • b)) := by
      have : cfc (c * ·) O ≤ cfc (abs : ℝ → ℝ) O := cfc_mono fun x _ => (le_abs_self _).trans (by simp [hc])
      rw [cfc_const_mul_id ..] at this
      --> this : c • O ≤ cfc abs O
      exact (PosSemidef.conjTranspose_mul_mul_same this _).trace_nonneg
    have t : trace (bᵀ * Γ * a) = trace (aᵀ * Γ * b) := by rw [← trace_transpose]; /-> ⊢ (bᵀ * Γ * a)ᵀ.trace = (aᵀ * Γ * b).trace -/ simp [g, Matrix.mul_assoc]
    have p1 := p 1 (by simp); have p2 := p (-1) (by simp)
    --> p1 : 0 ≤ ((a + 1 • b)ᵀ * (cfc abs O - 1 • O) * (a + 1 • b)).trace
    --> p2 : 0 ≤ ((a + -1 • b)ᵀ * (cfc abs O - -1 • O) * (a + -1 • b)).trace
    generalize cfc (abs : ℝ → ℝ) O = S at p1 p2
    --> S : Matrix κ κ ℝ;  p1 : 0 ≤ ((a + 1 • b)ᵀ * (S - 1 • O) * (a + 1 • b)).trace
    --> p2 : 0 ≤ ((a + -1 • b)ᵀ * (S - -1 • O) * (a + -1 • b)).trace
    --> ⊢ 2 * (aᵀ * Γ * b).trace ≤ (aᵀ * S * a).trace + (bᵀ * S * b).trace
    simp only [O, Matrix.mul_smul, Matrix.smul_mul, Matrix.mul_add, Matrix.add_mul, Matrix.mul_sub, Matrix.sub_mul,
      transpose_add, transpose_smul, ab ha hb, ab hb ha, ab ha ha, ab hb hb, trace_add, trace_sub, trace_smul, smul_eq_mul, t] at p1 p2
    --> p1 : 0 ≤ (aᵀ * S * a).trace + 1 * (bᵀ * S * a).trace - 1 * (2⁻¹ * ((aᵀ * Γ * a).trace + 1 * (aᵀ * Γ * b).trace - (1 * 1 * (aᵀ * Γ * a).trace + 1 * (1 * -1 * (aᵀ * Γ * b).trace)))) + 1 * ((aᵀ * S * b).trace + 1 * (bᵀ * S * b).trace - 1 * (2⁻¹ * ((aᵀ * Γ * b).trace + 1 * (bᵀ * Γ * b).trace - (-1 * 1 * (aᵀ * Γ * b).trace + 1 * (-1 * -1 * (bᵀ * Γ * b).trace)))))
    --> p2 : 0 ≤ (aᵀ * S * a).trace + -1 * (bᵀ * S * a).trace - -1 * (2⁻¹ * ((aᵀ * Γ * a).trace + -1 * (aᵀ * Γ * b).trace - (1 * 1 * (aᵀ * Γ * a).trace + -1 * (1 * -1 * (aᵀ * Γ * b).trace)))) + -1 * ((aᵀ * S * b).trace + -1 * (bᵀ * S * b).trace - -1 * (2⁻¹ * ((aᵀ * Γ * b).trace + -1 * (bᵀ * Γ * b).trace - (-1 * 1 * (aᵀ * Γ * b).trace + -1 * (-1 * -1 * (bᵀ * Γ * b).trace)))))
    linarith

lemma Pair.dot {G S : Matrix κ κ ℝ} (h : Pair G S) (a b : κ → ℝ) : 2 * (a ⬝ᵥ G *ᵥ b) ≤ a ⬝ᵥ a + b ⬝ᵥ b := by
  have p (a : κ → ℝ) : 0 ≤ a ⬝ᵥ a := sum_nonneg fun _ _ => mul_self_nonneg _
  have q {G : Matrix κ κ ℝ} (g : Gᵀ = G) : G *ᵥ b ⬝ᵥ G *ᵥ b = b ⬝ᵥ (G * G) *ᵥ b := by
    rw [← mulVec_mulVec, dotProduct_mulVec b, ← mulVec_transpose, g]
  have e := congrArg (b ⬝ᵥ · *ᵥ b) h.u
  --> e : b ⬝ᵥ (G * G + S * S) *ᵥ b = b ⬝ᵥ 1 *ᵥ b
  have := p (a - G *ᵥ b)
  --> this : 0 ≤ (a - G *ᵥ b) ⬝ᵥ (a - G *ᵥ b)
  simp only [add_mulVec, dotProduct_add, ← q h.g, ← q h.s, one_mulVec, sub_dotProduct, dotProduct_sub] at e this
  --> e : G *ᵥ b ⬝ᵥ G *ᵥ b + S *ᵥ b ⬝ᵥ S *ᵥ b = b ⬝ᵥ b
  --> this : 0 ≤ a ⬝ᵥ a - G *ᵥ b ⬝ᵥ a - (a ⬝ᵥ G *ᵥ b - G *ᵥ b ⬝ᵥ G *ᵥ b)
  linarith [p (S *ᵥ b), dotProduct_comm a (G *ᵥ b)]

lemma Pair.neg {G S : Matrix κ κ ℝ} (h : Pair G S) : Pair (-G) S := ⟨by simp [h.g], h.s, by simp [h.c], by simp [h.u]⟩
lemma Pair.swap {G S : Matrix κ κ ℝ} (h : Pair G S) : Pair S G := ⟨h.s, h.g, h.c.symm, (add_comm ..).trans h.u⟩

/-- A state of the layers `0, …, n`, with a cut after the last. -/
structure St (ι : Type) [DecidableEq ι] (n : ℕ) where
  κ : Type
  [fin : Fintype κ]
  [dec : DecidableEq κ]
  (G S : Matrix κ κ ℝ)
  v : ℕ → Matrix κ ι ℝ
  p : Pair G S
  o : ∀ s ≤ n, ∀ t ≤ n, (v s)ᵀ * v t = if s = t then 1 else 0
attribute [instance] St.fin St.dec

def St.link {n : ℕ} (σ : St ι n) (W : Matrix ι ι ℝ) (t : ℕ) : ℝ := trace ((σ.v t)ᵀ * σ.G * σ.v (t+1) * W)
def St.en {n : ℕ} (σ : St ι n) (z : ℝ) (W : ℕ → Matrix ι ι ℝ) : ℝ :=
  ∑ t ∈ range n, σ.link (W t) t + z * trace ((σ.v n)ᵀ * σ.S * σ.v n)

/-- Glue a state to its mirror image, and cut again two layers further. -/
lemma St.step {n : ℕ} (σ : St ι (n+2)) {z : ℝ} (hz : 0 ≤ z) {W : ℕ → Matrix ι ι ℝ} {U : Matrix ι ι ℝ} (hU : U * Uᵀ = 1)
    (w0 : W n = (2*z) • U) (w2 : W (n+2) = (2*z) • 1) (w3 : W (n+3) = (W (n+1))ᵀ) :
    ∃ (α : St ι n) (β : St ι (n+4)), 2 * σ.en z W ≤ α.en z W + β.en z W := by
  obtain ⟨κ, G, S, v, p, o⟩ := σ
  --> κ : Type;  fin✝ : Fintype κ;  dec✝ : DecidableEq κ;  G S : Matrix κ κ ℝ;  v : ℕ → Matrix κ ι ℝ
  --> p : Pair G S;  o : ∀ s ≤ n + 2, ∀ t ≤ n + 2, (v s)ᵀ * v t = if s = t then 1 else 0
  --> ⊢ ∃ α β, 2 * { κ := κ, fin := fin✝, dec := dec✝, G := G, S := S, v := v, p := p, o := o }.en z W ≤ α.en z W + β.en z W
  let x t : Matrix (κ ⊕ κ) ι ℝ := fromRows (v t) 0
  let y t : Matrix (κ ⊕ κ) ι ℝ := fromRows 0 (v t)
  let Γ := fromBlocks G S S (-G)
  have g : Γᵀ = Γ := by simp [Γ, fromBlocks_transpose, p.g, p.s]
  have g2 : Γ * Γ = 1 := by simp [Γ, fromBlocks_multiply, p.c, p.u, p.swap.u]
  have ip (s t : ℕ) : (x s)ᵀ * x t = (v s)ᵀ * v t ∧ (y s)ᵀ * y t = (v s)ᵀ * v t ∧ (x s)ᵀ * y t = 0 ∧ (y s)ᵀ * x t = 0 ∧
      (x s)ᵀ * Γ * x t = (v s)ᵀ * G * v t ∧ (y s)ᵀ * Γ * y t = -((v s)ᵀ * G * v t) ∧ (x s)ᵀ * Γ * y t = (v s)ᵀ * S * v t := by
    simp [x, y, Γ, transpose_fromRows, fromCols_mul_fromRows, fromCols_mul_fromBlocks]
  clear_value x y Γ
  let E := ∑ t ∈ range (n+1), y t * (y t)ᵀ
  have ex (t) : E * x t = 0 := by simp [E, Matrix.sum_mul, Matrix.mul_assoc, ip]
  have ey (t) (h : t ≤ n+2) : E * y t = if t ≤ n then y t else 0 := by
    rw [Matrix.sum_mul, sum_congr rfl (g := fun s => if s = t then y s else 0)]
    --> ⊢ (∑ s ∈ range (n + 1), if s = t then y s else 0) = if t ≤ n then y t else 0
    · simp
    --> ⊢ ∀ x ∈ range (n + 1), y x * (y x)ᵀ * y t = if x = t then y x else 0
    · intro s hs; simp only [Matrix.mul_assoc, ip, o s (by grind) t h]; /-> s : ℕ;  hs : s ∈ range (n + 1)  ⊢ (y s * if s = t then 1 else 0) = if s = t then y s else 0 -/ split_ifs <;> simp
  have ee : E * E = E := (Matrix.mul_sum ..).trans (sum_congr rfl fun t h => by
    --> t : ℕ;  h : t ∈ range (n + 1)  ⊢ E * (y t * (y t)ᵀ) = y t * (y t)ᵀ
    rw [← Matrix.mul_assoc, ey t (by grind), if_pos (by grind)])
  have et : Eᵀ = E := by simp [E, transpose_sum]
  clear_value E
  obtain ⟨A, B, q, same, rp⟩ := cut ι (R := E + E - 1) g g2 (by simp [et])
    (by simp [mul_sub, sub_mul, add_mul, mul_add, ee])
  --> A B : Matrix (κ ⊕ κ) (κ ⊕ κ) ℝ;  q : Pair A B
  --> same : ∀ (e : ℝ) (a b : Matrix (κ ⊕ κ) ι ℝ), e * e = 1 → (E + E - 1) * a = e • a → (E + E - 1) * b = e • b → aᵀ * A * b = aᵀ * Γ * b
  --> rp : ∀ (a b : Matrix (κ ⊕ κ) ι ℝ), (E + E - 1) * a = 1 • a → (E + E - 1) * b = -1 • b → 2 * (aᵀ * Γ * b).trace ≤ (aᵀ * B * a).trace + (bᵀ * B * b).trace
  let u t := if t ≤ n+2 then x t else if t = n+3 then y (n+2) else -y (n+1)
  have ry (t) (h : t ≤ n) : (E + E - 1) * y t = (1:ℝ) • y t := by
    simp [Matrix.sub_mul, Matrix.add_mul, ey t (by omega), h]
  have ru (t) : (E + E - 1) * u t = (-1:ℝ) • u t := by
    unfold u; /-> ⊢ ((E + E - 1) * if t ≤ n + 2 then x t else if t = n + 3 then y (n + 2) else -y (n + 1)) = -1 • if t ≤ n + 2 then x t else if t = n + 3 then y (n + 2) else -y (n + 1) -/ split_ifs <;> simp [Matrix.sub_mul, Matrix.add_mul, ex, ey]
  refine ⟨⟨_, -A, B, y, q.neg, fun s hs t ht => by simp only [ip]; /-> s : ℕ;  hs : s ≤ n;  t : ℕ;  ht : t ≤ n  ⊢ (v s)ᵀ * v t = if s = t then 1 else 0 -/ exact o s (by omega) t (by omega)⟩,
    ⟨_, A, B, u, q, fun s hs t ht => ?_⟩, ?_⟩
  --> s : ℕ;  hs : s ≤ n + 4;  t : ℕ;  ht : t ≤ n + 4  ⊢ (u s)ᵀ * u t = if s = t then 1 else 0
  · unfold u; /-> ⊢ ((if s ≤ n + 2 then x s else if s = n + 3 then y (n + 2) else -y (n + 1))ᵀ * if t ≤ n + 2 then x t else if t = n + 3 then y (n + 2) else -y (n + 1)) = if s = t then 1 else 0 -/ split_ifs <;> first | omega | (simp (disch := omega) [ip, o, if_pos, if_neg])
  --> ⊢ … ≤ { κ := κ ⊕ κ, fin := instFintypeSum κ κ, dec := fun a b => instDecidableEqSum a b, G := -A, S := B, v := y, p := ⋯, o := ⋯ }.en z W + { κ := κ ⊕ κ, fin := instFintypeSum κ κ, dec := fun a b => instDecidableEqSum a b, G := A, S := B, v := u, p := q, o := ⋯ }.en z W
  have h := rp (y n) (u (n+4) * U) (ry n le_rfl) (by rw [← Matrix.mul_assoc, ru, Matrix.smul_mul])
  --> h : 2 * ((y n)ᵀ * Γ * (u (n + 4) * U)).trace ≤ ((y n)ᵀ * B * y n).trace + ((u (n + 4) * U)ᵀ * B * (u (n + 4) * U)).trace
  rw [show (u (n+4) * U)ᵀ * B * (u (n+4) * U) = Uᵀ * ((u (n+4))ᵀ * B * u (n+4)) * U by simp [Matrix.mul_assoc],
    trace_mul_cycle Uᵀ, hU, one_mul, ← Matrix.mul_assoc] at h
  --> h : 2 * ((y n)ᵀ * Γ * u (n + 4) * U).trace ≤ ((y n)ᵀ * B * y n).trace + ((u (n + 4))ᵀ * B * u (n + 4)).trace
  simp only [St.en, St.link, same (-1) _ _ (by simp) (ru _) (ru _), sum_range_succ]
  have e1 : ∀ t ∈ range n, trace ((y t)ᵀ * -A * y (t+1) * W t) = trace ((v t)ᵀ * G * v (t+1) * W t) := fun t h => by
    --> t : ℕ;  h : t ∈ range n
    --> ⊢ ((y t)ᵀ * -A * y (t + 1) * W t).trace = ((v t)ᵀ * G * v (t + 1) * W t).trace
    simp [same 1 _ _ (by simp) (ry t (by grind)) (ry (t+1) (by grind)), ip]
  have e2 : ∀ t ∈ range n, trace ((u t)ᵀ * Γ * u (t+1) * W t) = trace ((v t)ᵀ * G * v (t+1) * W t) := fun t h => by
    --> t : ℕ;  h : t ∈ range n
    --> ⊢ ((u t)ᵀ * Γ * u (t + 1) * W t).trace = ((v t)ᵀ * G * v (t + 1) * W t).trace
    have := mem_range.1 h
    --> this : t < n
    simp (disch := omega) only [u, if_pos, ip]
  rw [sum_congr rfl e1, sum_congr rfl e2]
  have t : trace ((v (n+2))ᵀ * G * v (n+1) * (W (n+1))ᵀ) = trace ((v (n+1))ᵀ * G * v (n+2) * W (n+1)) := by
    rw [trace_mul_comm, ← trace_transpose]; /-> ⊢ ((W (n + 1))ᵀ * ((v (n + 2))ᵀ * G * v (n + 1)))ᵀ.trace = ((v (n + 1))ᵀ * G * v (n + 2) * W (n + 1)).trace -/ simp [p.g, Matrix.mul_assoc]
  simp [u, ip, w0, w2, w3, t, add_assoc] at h ⊢
  --> h : 2 * ((v n)ᵀ * G * v (n + 1) * U).trace ≤ ((y n)ᵀ * B * y n).trace + ((y (n + 1))ᵀ * B * y (n + 1)).trace
  --> ⊢ (long)
  nlinarith

omit [Fintype ι] in
lemma St.fourier {n : ℕ} (σ : St ι n) {X : Type} [DecidableEq X] (u : Finset X) (a b : X → ℕ × ι)
    (ia : a.Injective) (ib : b.Injective) (h : ∀ x ∈ u, (a x).1 ≤ n ∧ (b x).1 ≤ n) (s t : X → ℝ) :
    0 ≤ ∑ x ∈ u, ∑ y ∈ u, (s x * s y * (if x = y then 1 else 0) + t x * t y * (if x = y then 1 else 0) -
      2 * s x * t y * ((σ.v (a x).1)ᵀ * σ.G * σ.v (b y).1) (a x).2 (b y).2) := by
  have e (G : Matrix σ.κ σ.κ ℝ) (a b : X → ℕ × ι) (s t : X → ℝ) :
      (∑ x ∈ u, s x • (σ.v (a x).1)ᵀ (a x).2) ⬝ᵥ G *ᵥ (∑ x ∈ u, t x • (σ.v (b x).1)ᵀ (b x).2) =
      ∑ x ∈ u, ∑ y ∈ u, s x * t y * ((σ.v (a x).1)ᵀ * G * σ.v (b y).1) (a x).2 (b y).2 := by
    rw [sum_dotProduct]; simp only [smul_dotProduct]
    --> ⊢ ∑ x ∈ u, s x • ((σ.v (a x).1)ᵀ (a x).2 ⬝ᵥ …) = …
    simp only [mulVec_sum, dotProduct_sum, mulVec_smul, dotProduct_smul, smul_eq_mul, Finset.mul_sum, mul_assoc, Matrix.mul_assoc]; /-> ⊢ ∑ x ∈ u, ∑ i ∈ u, s x * (t i * (σ.v (a x).1)ᵀ (a x).2 ⬝ᵥ G *ᵥ (σ.v (b i).1)ᵀ (b i).2) = ∑ x ∈ u, ∑ x_1 ∈ u, s x * (t x_1 * ((σ.v (a x).1)ᵀ * (G * σ.v (b x_1).1)) (a x).2 (b x_1).2) -/ rfl
  have (a b : σ.κ → ℝ) : 0 ≤ a ⬝ᵥ 1 *ᵥ a + b ⬝ᵥ 1 *ᵥ b - 2 * (a ⬝ᵥ σ.G *ᵥ b) := by simpa using σ.p.dot a b
  refine (this (∑ x ∈ u, s x • (σ.v (a x).1)ᵀ (a x).2) (∑ x ∈ u, t x • (σ.v (b x).1)ᵀ (b x).2)).trans_eq ?_
  --> ⊢ (∑ x ∈ u, s x • (σ.v (a x).1)ᵀ (a x).2) ⬝ᵥ 1 *ᵥ ∑ x ∈ u, s x • (σ.v (a x).1)ᵀ (a x).2 + (∑ x ∈ u, t x • (σ.v (b x).1)ᵀ (b x).2) ⬝ᵥ 1 *ᵥ ∑ x ∈ u, t x • (σ.v (b x).1)ᵀ (b x).2 - 2 * (∑ x ∈ u, s x • (σ.v (a x).1)ᵀ (a x).2) ⬝ᵥ σ.G *ᵥ ∑ x ∈ u, t x • (σ.v (b x).1)ᵀ (b x).2 = …
  simp only [e, Finset.mul_sum, ← sum_add_distrib, ← sum_sub_distrib, Matrix.mul_one]
  --> ⊢ ∑ x ∈ u, ∑ x_1 ∈ u, (s x * s x_1 * ((σ.v (a x).1)ᵀ * σ.v (a x_1).1) (a x).2 (a x_1).2 + t x * t x_1 * ((σ.v (b x).1)ᵀ * σ.v (b x_1).1) (b x).2 (b x_1).2 - 2 * (s x * t x_1 * ((σ.v (a x).1)ᵀ * σ.G * σ.v (b x_1).1) (a x).2 (b x_1).2)) = …
  refine sum_congr rfl fun x hx => sum_congr rfl fun y hy => ?_
  --> x : X;  hx : x ∈ u;  y : X;  hy : y ∈ u
  --> ⊢ s x * s y * ((σ.v (a x).1)ᵀ * σ.v (a y).1) (a x).2 (a y).2 + t x * t y * ((σ.v (b x).1)ᵀ * σ.v (b y).1) (b x).2 (b y).2 - 2 * (s x * t y * …) = ((s x * s y * if x = y then 1 else 0) + t x * t y * if x = y then 1 else 0) - 2 * s x * t y * ((σ.v (a x).1)ᵀ * σ.G * σ.v (b y).1) (a x).2 (b y).2
  have o (p q : ℕ × ι) (hp : p.1 ≤ n) (hq : q.1 ≤ n) : ((σ.v p.1)ᵀ * σ.v q.1) p.2 q.2 = if p = q then 1 else 0 := by
    rw [σ.o _ hp _ hq]; /-> ⊢ (if p.1 = q.1 then 1 else 0) p.2 q.2 = if p = q then 1 else 0 -/ by_cases h : p.1 = q.1 <;> simp [h, Prod.ext_iff, one_apply]
  simp only [o _ _ (h x hx).1 (h y hy).1, o _ _ (h x hx).2 (h y hy).2, ia.eq_iff, ib.eq_iff]; /-> ⊢ … - 2 * (s x * t y * …) = ((s x * s y * if x = y then 1 else 0) + t x * t y * if x = y then 1 else 0) - 2 * s x * t y * ((σ.v (a x).1)ᵀ * σ.G * σ.v (b y).1) (a x).2 (b y).2 -/ ring

omit [Fintype ι] in
lemma St.entry {n s t : ℕ} (σ : St ι n) (hs : s ≤ n) (ht : t ≤ n) (i j : ι) : |((σ.v s)ᵀ * σ.G * σ.v t) i j| ≤ 1 := by
  have h (c : ℝ) := σ.fourier {()} (fun _ => (s, i)) (fun _ => (t, j)) (fun _ _ _ => rfl) (fun _ _ _ => rfl)
    (fun _ _ => ⟨hs, ht⟩) 1 fun _ => c
  --> h : ∀ (c : ℝ), 0 ≤ ∑ x ∈ {()}, ∑ y ∈ {()}, (((1 x * 1 y * if x = y then 1 else 0) + c * c * if x = y then 1 else 0) - 2 * 1 x * c * ((σ.v (s, i).1)ᵀ * σ.G * σ.v (t, j).1) (s, i).2 (t, j).2)
  simp at h
  --> h : ∀ (c : ℝ), 2 * c * ((σ.v s)ᵀ * σ.G * σ.v t) i j ≤ 1 + c * c
  exact abs_le.2 ⟨by linarith [h (-1)], by linarith [h 1]⟩

lemma St.edge {n : ℕ} (σ : St ι n) {z : ℝ} (hz : 0 ≤ z) : z * trace ((σ.v n)ᵀ * σ.S * σ.v n) ≤ z * Fintype.card ι :=
  mul_le_mul_of_nonneg_left ((sum_le_sum fun i _ => le_of_abs_le
    ((St.mk _ _ _ σ.v σ.p.swap σ.o).entry le_rfl le_rfl i i)).trans (by simp)) hz

lemma St.link_eq {n : ℕ} (σ : St ι n) (W : Matrix ι ι ℝ) (t : ℕ) :
    σ.link W t = ∑ i, ∑ j, ((σ.v t)ᵀ * σ.G * σ.v (t+1)) i j * W j i := rfl
end

lemma sum_pairs (f : ℕ → ℝ) (k : ℕ) : ∑ t ∈ range (2*k), f t = ∑ r ∈ range k, (f (2*r) + f (2*r+1)) := by
  induction k with
  | zero => simp
  | succ k ih => simp [mul_add, sum_range_succ, ih, add_assoc]

/-- Hopping along an open zigzag chain. -/
def T (L : ℕ) : Matrix (Fin L) (Fin L) ℝ := .of fun j i => (if j.1 = i then 1 else 0) + if j.1 = i + 1 then 1 else 0

/-- `n` rows with the gauge field `U`, followed by rows without flux. -/
def word {L : ℕ} (z : ℝ) (U : ℕ → Matrix (Fin L) (Fin L) ℝ) (n t : ℕ) : Matrix (Fin L) (Fin L) ℝ :=
  if t % 2 = 0 then (2*z) • (if t / 2 ≤ n then U (t/2) else 1) else if (t/2 - n) % 2 = 0 then T L else (T L)ᵀ

lemma word_growth {L : ℕ} {z : ℝ} (hz : 0 ≤ z) (U : ℕ → Matrix (Fin L) (Fin L) ℝ) (n : ℕ) :
    ∃ C, ∀ (k : ℕ) (σ : St (Fin L) (2*n + 2*k)), σ.en z (word z U n) ≤ C + k * (L * (2 * w z)) := by
  let c t := ∑ i, ∑ j, |word z U n t j i|
  refine ⟨∑ t ∈ range (2*n), c t + c (2*n) + z * L, fun k σ => ?_⟩
  --> k : ℕ;  σ : St (Fin L) (2 * n + 2 * k)
  --> ⊢ σ.en z (word z U n) ≤ ∑ t ∈ range (2 * n), c t + c (2 * n) + z * ↑L + ↑k * (↑L * (2 * w z))
  have b (t) (h : t < 2*n + 2*k) : σ.link (word z U n t) t ≤ c t := by
    rw [σ.link_eq]; refine sum_le_sum fun i _ => sum_le_sum fun j _ => (le_abs_self _).trans ?_
    --> i : Fin L;  x✝¹ : i ∈ univ;  j : Fin L;  x✝ : j ∈ univ
    --> ⊢ |((σ.v t)ᵀ * σ.G * σ.v (t + 1)) i j * word z U n t j i| ≤ |word z U n t j i|
    grw [abs_mul, σ.entry h.le h, one_mul]
  have h1 := sum_le_sum fun t (h : t ∈ range (2*n)) => b t (by grind)
  --> h1 : ∑ i ∈ range (2 * n), σ.link (word z U n i) i ≤ ∑ i ∈ range (2 * n), c i
  have h2 := σ.edge hz
  --> h2 : z * ((σ.v (2 * n + 2 * k))ᵀ * σ.S * σ.v (2 * n + 2 * k)).trace ≤ z * ↑(Fintype.card (Fin L))
  have h3 := fourier_le z (fun x : ℕ × Fin L => (2 * x.2 + 1 - x.1 % 2, x.1)) (fun x => (2 * x.2 + x.1 % 2, x.1))
    (σ.fourier (range k ×ˢ univ) (fun x => (2*n + 2*x.1 + 1, x.2)) (fun x => (2*n + 2*x.1 + 2, x.2))
    (fun _ _ => by grind) (fun _ _ => by grind) (by simp; /-> ⊢ ∀ (a : ℕ) (b : Fin L), a < k → a < k ∧ 2 * n + 2 * a + 2 ≤ 2 * n + 2 * k -/ omega))
  --> h3 : ∑ a ∈ range k ×ˢ univ, ∑ b ∈ range k ×ˢ univ, ((σ.v (2 * n + 2 * a.1 + 1, a.2).1)ᵀ * σ.G * σ.v (2 * n + 2 * b.1 + 2, b.2).1) (2 * n + 2 * a.1 + 1, a.2).2 (2 * n + 2 * b.1 + 2, b.2).2 * hop z ((2 * ↑↑a.2 + 1 - ↑a.1 % 2, ↑a.1) - (2 * ↑↑b.2 + ↑b.1 % 2, ↑b.1)) ≤ ↑(#(range k ×ˢ univ)) * (2 * w z)
  have e (r s : ℕ) (i j : Fin L) : hop z (((2 * i + 1 - r % 2, r) : ℤ × ℤ) - ((2 * j + s % 2, s) : ℤ × ℤ)) =
      (if r = s then word z U n (2*n + 2*r + 1) j i else 0) + if r = s + 1 then word z U n (2*n + 2*r) i j else 0 := by
    simp (disch := omega) only [word, if_pos, if_neg]
    --> ⊢ … = (if r = s then (if ((2 * n + 2 * r + 1) / 2 - n) % 2 = 0 then T L else (T L)ᵀ) j i else 0) + if r = s + 1 then ((2 * z) • 1) i j else 0
    by_cases h : r % 2 = 0 <;> by_cases g : r = s + 1 <;>
    simp (disch := omega) only [if_pos, if_neg] <;> simp [hop, T, one_apply] <;> grind
  simp only [sum_product, e] at h3
  --> h3 : ∑ x ∈ range k, ∑ x_1, ∑ x_2 ∈ range k, ∑ x_3, ((σ.v (2 * n + 2 * x + 1))ᵀ * σ.G * σ.v (2 * n + 2 * x_2 + 2)) x_1 x_3 * ((if x = x_2 then word z U n (2 * n + 2 * x + 1) x_3 x_1 else 0) + if x = x_2 + 1 then word z U n (2 * n + 2 * x) x_1 x_3 else 0) ≤ ↑(#(range k ×ˢ univ)) * (2 * w z)
  have h4 : ∀ r ∈ range k, σ.link (word z U n (2*n + 2*r)) (2*n + 2*r) + σ.link (word z U n (2*n + 2*r + 1)) (2*n + 2*r + 1) ≤
      (if r = 0 then c (2*n) else 0) + ∑ i, ∑ s ∈ range k, ∑ j, ((σ.v (2*n + 2*r + 1))ᵀ * σ.G * σ.v (2*n + 2*s + 2)) i j *
      ((if r = s then word z U n (2*n + 2*r + 1) j i else 0) + if r = s + 1 then word z U n (2*n + 2*r) i j else 0) := by
    intro r h
    --> r : ℕ;  h : r ∈ range k
    have h := mem_range.1 h
    --> h : r < k
    rcases r with _ | r
    --> h✝ : 0 ∈ range k;  h : 0 < k
    --> ⊢ σ.link (word z U n (2 * n + 2 * 0)) (2 * n + 2 * 0) + σ.link (word z U n (2 * n + 2 * 0 + 1)) (2 * n + 2 * 0 + 1) ≤ (if 0 = 0 then c (2 * n) else 0) + ∑ i, ∑ s ∈ range k, ∑ j, ((σ.v (2 * n + 2 * 0 + 1))ᵀ * σ.G * σ.v (2 * n + 2 * s + 2)) i j * ((if 0 = s then word z U n (2 * n + 2 * 0 + 1) j i else 0) + if 0 = s + 1 then word z U n (2 * n + 2 * 0) i j else 0)
    · simpa [σ.link_eq, h] using b (2*n) (by omega)
    --> h✝ : r + 1 ∈ range k;  h : r + 1 < k
    --> ⊢ σ.link (word z U n (2 * n + 2 * (r + 1))) (2 * n + 2 * (r + 1)) + σ.link (word z U n (2 * n + 2 * (r + 1) + 1)) (2 * n + 2 * (r + 1) + 1) ≤ (if r + 1 = 0 then c (2 * n) else 0) + ∑ i, ∑ s ∈ range k, ∑ j, ((σ.v (2 * n + 2 * (r + 1) + 1))ᵀ * σ.G * σ.v (2 * n + 2 * s + 2)) i j * ((if r + 1 = s then word z U n (2 * n + 2 * (r + 1) + 1) j i else 0) + if r + 1 = s + 1 then word z U n (2 * n + 2 * (r + 1)) i j else 0)
    have sy (s t i j) : ((σ.v s)ᵀ * σ.G * σ.v t) i j = ((σ.v t)ᵀ * σ.G * σ.v s) j i := by
      rw [← transpose_apply (_ * σ.v t)]; /-> ⊢ ((σ.v s)ᵀ * σ.G * σ.v t)ᵀ j i = ((σ.v t)ᵀ * σ.G * σ.v s) j i -/ simp only [transpose_mul, σ.p.g, transpose_transpose, Matrix.mul_assoc]
    simp [σ.link_eq, mul_add (_ : ℝ), sum_add_distrib, h, show r < k by omega]
    refine (add_comm ..).trans_le (add_le_add le_rfl (sum_comm.trans ?_).le)
    --> ⊢ ∑ y, ∑ x, ((σ.v (2 * n + 2 * (r + 1)))ᵀ * σ.G * σ.v (2 * n + 2 * (r + 1) + 1)) x y * word z U n (2 * n + 2 * (r + 1)) y x = ∑ x, ∑ x_1, (… * σ.v (2 * n + 2 * r + 2)) x x_1 * word z U n (2 * n + 2 * (r + 1)) x x_1
    simp only [sy (2*n + 2*(r+1))]; /-> ⊢ ∑ x, ∑ x_1, (… * σ.v (2 * n + 2 * (r + 1))) x x_1 * … = ∑ x, ∑ x_1, ((σ.v (2 * n + 2 * (r + 1) + 1))ᵀ * σ.G * σ.v (2 * n + 2 * r + 2)) x x_1 * word z U n (2 * n + 2 * (r + 1)) x x_1 -/ rfl
  have h4 := sum_le_sum h4
  --> h4 : ∑ i ∈ range k, (σ.link (word z U n (2 * n + 2 * i)) (2 * n + 2 * i) + σ.link (word z U n (2 * n + 2 * i + 1)) (2 * n + 2 * i + 1)) ≤ ∑ i ∈ range k, ((if i = 0 then c (2 * n) else 0) + ∑ i_1, ∑ s ∈ range k, ∑ j, ((σ.v (2 * n + 2 * i + 1))ᵀ * σ.G * σ.v (2 * n + 2 * s + 2)) i_1 j * ((if i = s then word z U n (2 * n + 2 * i + 1) j i_1 else 0) + if i = s + 1 then word z U n (2 * n + 2 * i) i_1 j else 0))
  have h5 : ∑ r ∈ range k, (if r = 0 then c (2*n) else 0) ≤ c (2*n) := by
    rw [sum_ite_eq']; split_ifs; /-> h✝ : 0 ∈ range k  ⊢ c (2 * n) ≤ c (2 * n) -/ exacts [le_rfl, by positivity]
  rw [St.en, sum_range_add, sum_pairs _ k]
  --> ⊢ ∑ x ∈ range (2 * n), σ.link (word z U n x) x + ∑ r ∈ range k, (σ.link (word z U n (2 * n + 2 * r)) (2 * n + 2 * r) + σ.link (word z U n (2 * n + (2 * r + 1))) (2 * n + (2 * r + 1))) + z * ((σ.v (2 * n + 2 * k))ᵀ * σ.S * σ.v (2 * n + 2 * k)).trace ≤ …
  simp only [sum_add_distrib, card_product, card_range, card_univ, Fintype.card_fin, Nat.cast_mul, ← add_assoc] at h2 h3 h4 ⊢
  --> h2 : z * ((σ.v (2 * n + 2 * k))ᵀ * σ.S * σ.v (2 * n + 2 * k)).trace ≤ z * ↑L
  --> h3 : … ≤ ↑k * ↑L * (2 * w z)
  --> h4 : ∑ x ∈ range k, σ.link (word z U n (2 * n + 2 * x)) (2 * n + 2 * x) + ∑ x ∈ range k, σ.link (word z U n (2 * n + 2 * x + 1)) (2 * n + 2 * x + 1) ≤ (∑ x ∈ range k, if x = 0 then c (2 * n) else 0) + ∑ x ∈ range k, ∑ i, ∑ s ∈ range k, ∑ j, ((σ.v (2 * n + 2 * x + 1))ᵀ * σ.G * σ.v (2 * n + 2 * s + 2)) i j * ((if x = s then word z U n (2 * n + 2 * x + 1) j i else 0) + if x = s + 1 then word z U n (2 * n + 2 * x) i j else 0)
  --> ⊢ … + ∑ x ∈ range k, σ.link (word z U n (2 * n + 2 * x)) (2 * n + 2 * x) + ∑ x ∈ range k, σ.link (word z U n (2 * n + 2 * x + 1)) (2 * n + 2 * x + 1) + … ≤ …
  linarith

/-- Lieb's theorem: no gauge field does better than the infinite lattice without flux. -/
theorem lieb {L : ℕ} {z : ℝ} (hz : 0 ≤ z) {U : ℕ → Matrix (Fin L) (Fin L) ℝ} (hU : ∀ r, U r * (U r)ᵀ = 1) (n : ℕ) :
    ∀ σ : St (Fin L) (2*n), σ.en z (word z U n) ≤ z * L + n * (L * (2 * w z)) := by
  induction n with
  --> ⊢ ∀ (σ : St (Fin L) (2 * 0)), σ.en z (word z U 0) ≤ z * ↑L + ↑0 * (↑L * (2 * w z))
  | zero => intro σ; /-> σ : St (Fin L) (2 * 0) -/ simpa [St.en] using σ.edge hz
  | succ n ih =>
    --> ih : ∀ (σ : St (Fin L) (2 * n)), σ.en z (word z U n) ≤ z * ↑L + ↑n * (↑L * (2 * w z))
    --> ⊢ ∀ (σ : St (Fin L) (2 * (n + 1))), σ.en z (word z U (n + 1)) ≤ z * ↑L + ↑(n + 1) * (↑L * (2 * w z))
    intro σ
    --> σ : St (Fin L) (2 * (n + 1))
    obtain ⟨C, hC⟩ := word_growth hz U n
    --> C : ℝ
    --> hC : ∀ (k : ℕ) (σ : St (Fin L) (2 * n + 2 * k)), σ.en z (word z U n) ≤ C + ↑k * (↑L * (2 * w z))
    generalize L * (2 * w z) = e at *
    --> e : ℝ;  ih : ∀ (σ : St (Fin L) (2 * n)), σ.en z (word z U n) ≤ z * ↑L + ↑n * e
    --> hC : ∀ (k : ℕ) (σ : St (Fin L) (2 * n + 2 * k)), σ.en z (word z U n) ≤ C + ↑k * e
    --> ⊢ σ.en z (word z U (n + 1)) ≤ z * ↑L + ↑(n + 1) * e
    have st (k) (σ : St (Fin L) (2*n + 2*k + 2)) := σ.step hz (W := word z U n) (U := if k = 0 then U n else 1)
      (by split_ifs <;> simp [hU]) (by unfold word; grind) (by unfold word; grind) (by unfold word; /-> k : ℕ;  σ : St (Fin L) (2 * n + 2 * k + 2)  ⊢ (if (2 * n + 2 * k + 3) % 2 = 0 then (2 * z) • if (2 * n + 2 * k + 3) / 2 ≤ n then U ((2 * n + 2 * k + 3) / 2) else 1 else if ((2 * n + 2 * k + 3) / 2 - n) % 2 = 0 then T L else (T L)ᵀ) = (if (2 * n + 2 * k + 1) % 2 = 0 then (2 * z) • if (2 * n + 2 * k + 1) / 2 ≤ n then U ((2 * n + 2 * k + 1) / 2) else 1 else if ((2 * n + 2 * k + 1) / 2 - n) % 2 = 0 then T L else (T L)ᵀ)ᵀ -/ split_ifs <;> first | omega | rfl)
    --> st : ∀ (k : ℕ) (σ : St (Fin L) (2 * n + 2 * k + 2)), ∃ α β, 2 * σ.en z (word z U n) ≤ α.en z (word z U n) + β.en z (word z U n)
    have ne (k) : Nonempty (St (Fin L) (2*n + 2*(k+1))) := by
      induction k with
      --> ⊢ Nonempty (St (Fin L) (2 * n + 2 * (0 + 1)))
      | zero => exact ⟨σ⟩
      --> ih : Nonempty (St (Fin L) (2 * n + 2 * (k + 1)))  ⊢ Nonempty (St (Fin L) (2 * n + 2 * (k + 1 + 1)))
      | succ k ih => obtain ⟨_, β, _⟩ := st k ih.some; /-> w✝ : St (Fin L) (2 * n + 2 * k);  β : St (Fin L) (2 * n + 2 * k + 4);  h✝ : 2 * ih.some.en z (word z U n) ≤ w✝.en z (word z U n) + β.en z (word z U n) -/ exact ⟨β⟩
    let a k := ⨆ σ : St (Fin L) (2*n + 2*(k+1)), σ.en z (word z U n)
    have le (k) (σ : St (Fin L) (2*n + 2*(k+1))) : σ.en z (word z U n) ≤ a k :=
      le_ciSup ⟨_, Set.forall_mem_range.2 (hC (k+1))⟩ σ
    have cv (k) (c) (h : ∀ α : St (Fin L) (2*n + 2*k), α.en z (word z U n) ≤ c) : a k ≤ (c + a (k+1)) / 2 :=
      ciSup_le fun σ => by
        --> k : ℕ;  c : ℝ;  h : ∀ (α : St (Fin L) (2 * n + 2 * k)), α.en z (word z U n) ≤ c
        --> σ : St (Fin L) (2 * n + 2 * (k + 1))  ⊢ σ.en z (word z U n) ≤ (c + a (k + 1)) / 2
        obtain ⟨α, β, _⟩ := st k σ
        --> α : St (Fin L) (2 * n + 2 * k);  β : St (Fin L) (2 * n + 2 * k + 4)
        --> h✝ : 2 * σ.en z (word z U n) ≤ α.en z (word z U n) + β.en z (word z U n)
        have : β.en z _ ≤ _ := le (k+1) β
        --> this : β.en z (word z U n) ≤ a (k + 1)
        rw [le_div_iff₀' two_pos]; /-> ⊢ 2 * σ.en z (word z U n) ≤ c + a (k + 1) -/ exact le_trans ‹_› (add_le_add (h α) this)
    set c := z * L + n * e with hc
    have gr (k : ℕ) : a 0 - c ≤ a (k+1) - a k ∧ a 0 + k * (a 0 - c) ≤ a k := by
      induction k with
      --> ⊢ a 0 - c ≤ a (0 + 1) - a 0 ∧ a 0 + ↑0 * (a 0 - c) ≤ a 0
      | zero => exact ⟨by linarith [cv 0 c ih], by simp⟩
      --> h : a 0 - c ≤ a (k + 1) - a k ∧ a 0 + ↑k * (a 0 - c) ≤ a k
      --> ⊢ a 0 - c ≤ a (k + 1 + 1) - a (k + 1) ∧ a 0 + ↑(k + 1) * (a 0 - c) ≤ a (k + 1)
      | succ k h => push_cast; /-> ⊢ a 0 - c ≤ a (k + 1 + 1) - a (k + 1) ∧ a 0 + (↑k + 1) * (a 0 - c) ≤ a (k + 1) -/ constructor <;> linarith [cv (k+1) _ (le k)]
    have : a 0 - c ≤ e := by
      by_contra! h
      --> h : e < a 0 - c  ⊢ False
      obtain ⟨k, hk⟩ := exists_lt_nsmul (sub_pos.2 h) (C + e - a 0)
      --> k : ℕ;  hk : C + e - a 0 < k • (a 0 - c - e)
      have : a k ≤ _ := ciSup_le (hC (k+1))
      --> this : a k ≤ C + ↑(k + 1) * e
      simp at hk this; /-> hk : C + e - a 0 < ↑k * (a 0 - c - e);  this : a k ≤ C + (↑k + 1) * e -/ linarith [(gr k).2]
    have q : σ.en z (word z U (n+1)) = σ.en z (word z U n) := by
      unfold St.en; congr! 3 with t ht; unfold word; /-> t : ℕ;  ht : t ∈ range (2 * (n + 1))  ⊢ (if t % 2 = 0 then (2 * z) • if t / 2 ≤ n + 1 then U (t / 2) else 1 else if (t / 2 - (n + 1)) % 2 = 0 then T L else (T L)ᵀ) = if t % 2 = 0 then (2 * z) • if t / 2 ≤ n then U (t / 2) else 1 else if (t / 2 - n) % 2 = 0 then T L else (T L)ᵀ -/ grind
    have : σ.en z _ ≤ _ := le 0 σ
    --> this : σ.en z (word z U n) ≤ a 0
    push_cast; /-> ⊢ σ.en z (word z U (n + 1)) ≤ z * ↑L + (↑n + 1) * e -/ linarith

end Kitaev
end

/-! ## Majorana fermions in a static gauge field -/
noncomputable section
namespace Kitaev
open Finset Matrix
open Complex (I)
open scoped ComplexOrder
variable {B Y : Type} [Fintype B] [DecidableEq B] [DecidableEq Y] {A C H : Matrix B B ℂ} {ψ : B → ℂ}

@[simp] lemma mean_add : mean (A + C) ψ = mean A ψ + mean C ψ := by simp [mean, add_mulVec]
@[simp] lemma mean_sub : mean (A - C) ψ = mean A ψ - mean C ψ := by simp [mean, sub_mulVec]
@[simp] lemma mean_neg : mean (-A) ψ = -mean A ψ := by simp [mean, neg_mulVec]
@[simp] lemma mean_zero : mean 0 ψ = 0 := by simp [mean]
@[simp] lemma mean_smul (c : ℝ) : mean (c • A) ψ = c * mean A ψ := by simp [mean, smul_mulVec]
@[simp] lemma mean_sum {X : Type} (s : Finset X) (f : X → Matrix B B ℂ) : mean (∑ x ∈ s, f x) ψ = ∑ x ∈ s, mean (f x) ψ := by
  simp [mean, sum_mulVec, dotProduct_sum]
lemma mean_one (h : IsState ψ) : mean 1 ψ = 1 := by
  rw [← h]; /-> ⊢ mean 1 ψ = ∑ s, ‖ψ s‖ ^ 2 -/ simp [mean, dotProduct, Complex.sq_norm, Complex.normSq_apply]
lemma mean_star : mean Aᴴ ψ = mean A ψ := by
  rw [mean, dotProduct_mulVec, ← star_mulVec, star_dotProduct]; /-> ⊢ (star (star ψ ⬝ᵥ A *ᵥ ψ)).re = mean A ψ -/ rfl
lemma mean_eig {c : ℝ} (h : C *ᵥ ψ = c • ψ) : mean (A * C) ψ = c * mean A ψ := by
  simp [mean, ← mulVec_mulVec, h, mulVec_smul]
lemma mean_cs (h : H.PosSemidef) (A C : Matrix B B ℂ) (ψ : B → ℂ) :
    0 ≤ mean (Aᴴ * H * A) ψ + mean (Cᴴ * H * C) ψ - 2 * mean (Aᴴ * H * C) ψ := by
  have p : 0 ≤ mean _ ψ := (h.conjTranspose_mul_mul_same (A - C)).re_dotProduct_nonneg ψ
  --> p : 0 ≤ mean ((A - C)ᴴ * H * (A - C)) ψ
  have : mean (Cᴴ * H * A) ψ = mean (Aᴴ * H * C) ψ := by rw [← mean_star]; /-> ⊢ mean (Cᴴ * H * A)ᴴ ψ = mean (Aᴴ * H * C) ψ -/ simp [h.1.eq, mul_assoc]
  simp [sub_mul, mul_sub] at p; /-> p : mean (Aᴴ * H * C) ψ ≤ mean (Aᴴ * H * A) ψ - mean (Cᴴ * H * A) ψ + mean (Cᴴ * H * C) ψ -/ linarith
lemma mean_abs (h : IsState ψ) (a : Aᴴ = A) (c : Cᴴ = C) (a2 : A * A = 1) (c2 : C * C = 1) : |mean (A * C) ψ| ≤ 1 := by
  have p := mean_cs .one A C ψ; have q := mean_cs .one A (-C) ψ
  --> p : 0 ≤ mean (Aᴴ * 1 * A) ψ + mean (Cᴴ * 1 * C) ψ - 2 * mean (Aᴴ * 1 * C) ψ
  --> q : 0 ≤ mean (Aᴴ * 1 * A) ψ + mean ((-C)ᴴ * 1 * -C) ψ - 2 * mean (Aᴴ * 1 * -C) ψ
  simp [a, c, a2, c2, mean_one h] at p q
  --> p : 2 * mean (A * C) ψ ≤ 1 + 1;  q : 0 ≤ 1 + 1 + 2 * mean (A * C) ψ
  exact abs_le.2 ⟨by linarith, by linarith⟩

lemma normalise (h : ψ ≠ 0) : ∃ c : ℝ, IsState (c • ψ) := by
  obtain ⟨i, hi⟩ := Function.ne_iff.1 h
  --> i : B;  hi : ψ i ≠ 0 i
  have : 0 < ∑ s, ‖ψ s‖^2 := sum_pos' (fun _ _ => sq_nonneg _) ⟨i, mem_univ _, pow_pos (norm_pos_iff.2 hi) _⟩
  exact ⟨(√(∑ s, ‖ψ s‖^2))⁻¹, by simp [IsState, mul_pow, ← Finset.mul_sum, this.le, this.ne']⟩

open scoped MatrixOrder in
/-- A top eigenvector that is also an eigenvector of conserved involutions `u`, with eigenvalue 1 if `u` can be flipped. -/
lemma top_state [Fintype Y] (h : Hᴴ = H) [Nonempty B] (u : Y → Matrix B B ℂ) (u2 : ∀ x, u x * u x = 1)
    (uu : ∀ x y, Commute (u x) (u y)) (uH : ∀ x, Commute (u x) H) :
    ∃ (E : ℝ) (ψ : B → ℂ), (E • 1 - H).PosSemidef ∧ IsState ψ ∧ H *ᵥ ψ = E • ψ ∧ ∀ x, ∃ s : ℝ, u x *ᵥ ψ = s • ψ ∧ s * s = 1 ∧
      ((∃ f, f * f = 1 ∧ Commute f H ∧ u x * f = -(f * u x) ∧ ∀ y ≠ x, Commute f (u y)) → s = 1) := by
  have h : H.IsHermitian := h
  obtain ⟨i, hi⟩ := Finite.exists_max h.eigenvalues
  --> i : B;  hi : ∀ (x : B), h.eigenvalues x ≤ h.eigenvalues i
  have p : H ≤ algebraMap ℝ _ (h.eigenvalues i) := le_algebraMap_of_spectrum_le
    (by simpa [h.spectrum_real_eq_range_eigenvalues] using hi) h
  --> p : H ≤ (algebraMap ℝ (Matrix B B ℂ)) (h.eigenvalues i)
  rw [Algebra.algebraMap_eq_smul_one] at p
  --> p : H ≤ h.eigenvalues i • 1
  have mv {f A : Matrix B B ℂ} {ψ : B → ℂ} {s : ℝ} (c : Commute f A) (e : A *ᵥ ψ = s • ψ) : A *ᵥ (f *ᵥ ψ) = s • (f *ᵥ ψ) := by
    rw [mulVec_mulVec, ← c.eq, ← mulVec_mulVec, e, mulVec_smul]
  let F x := ∃ f, f * f = 1 ∧ Commute f H ∧ u x * f = -(f * u x) ∧ ∀ y ≠ x, Commute f (u y)
  have (S : Finset Y) : ∃ ψ ≠ 0, H *ᵥ ψ = h.eigenvalues i • ψ ∧ ∀ x ∈ S, ∃ s : ℝ, u x *ᵥ ψ = s • ψ ∧ s * s = 1 ∧ (F x → s = 1) := by
    induction S using Finset.cons_induction with
    --> ⊢ ∃ ψ, ψ ≠ 0 ∧ H *ᵥ ψ = h.eigenvalues i • ψ ∧ ∀ x ∈ ∅, ∃ s, u x *ᵥ ψ = s • ψ ∧ s * s = 1 ∧ (F x → s = 1)
    | empty => exact ⟨_, by simpa using h.eigenvectorBasis.orthonormal.ne_zero i, h.mulVec_eigenvectorBasis i, by simp⟩
    | cons x S hx ih =>
      --> x : Y;  hx : x ∉ S
      --> ih : ∃ ψ, ψ ≠ 0 ∧ H *ᵥ ψ = h.eigenvalues i • ψ ∧ ∀ x ∈ S, ∃ s, u x *ᵥ ψ = s • ψ ∧ s * s = 1 ∧ (F x → s = 1)
      --> ⊢ ∃ ψ, ψ ≠ 0 ∧ H *ᵥ ψ = h.eigenvalues i • ψ ∧ ∀ x_1 ∈ cons x S hx, ∃ s, u x_1 *ᵥ ψ = s • ψ ∧ s * s = 1 ∧ (F x_1 → s = 1)
      obtain ⟨ψ, n, e, k⟩ := ih
      --> ψ : B → ℂ;  n : ψ ≠ 0;  e : H *ᵥ ψ = h.eigenvalues i • ψ
      --> k : ∀ x ∈ S, ∃ s, u x *ᵥ ψ = s • ψ ∧ s * s = 1 ∧ (F x → s = 1)
      simp only [forall_mem_cons]
      --> ⊢ ∃ ψ, ψ ≠ 0 ∧ H *ᵥ ψ = h.eigenvalues i • ψ ∧ (∃ s, u x *ᵥ ψ = s • ψ ∧ s * s = 1 ∧ (F x → s = 1)) ∧ ∀ x ∈ S, ∃ s, u x *ᵥ ψ = s • ψ ∧ s * s = 1 ∧ (F x → s = 1)
      by_cases z : (u x + 1) *ᵥ ψ = 0
      --> z : (u x + 1) *ᵥ ψ = 0
      · rw [add_mulVec, one_mulVec, add_eq_zero_iff_eq_neg] at z
        --> z : u x *ᵥ ψ = -ψ
        by_cases hF : F x
        --> hF : F x
        · obtain ⟨f, f2, fH, fx, fy⟩ := hF
          --> f : Matrix B B ℂ;  f2 : f * f = 1;  fH : Commute f H;  fx : u x * f = -(f * u x)
          --> fy : ∀ (y : Y), y ≠ x → Commute f (u y)
          exact ⟨f *ᵥ ψ, fun q => n (by simpa [f2] using congrArg (f *ᵥ ·) q), mv fH e,
            ⟨1, by rw [mulVec_mulVec, fx, neg_mulVec, ← mulVec_mulVec, z]; /-> ⊢ -(f *ᵥ -ψ) = 1 • f *ᵥ ψ ∧ 1 * 1 = 1 ∧ (F x → 1 = 1) -/ simp [mulVec_neg]⟩,
            fun y hy => (k y hy).imp fun _ => And.imp_left (mv (fy y (by rintro rfl; /-> y : Y;  hy : y ∈ S;  x✝ : ℝ;  hx : y ∉ S;  z : u y *ᵥ ψ = -ψ;  fx : u y * f = -(f * u y);  fy : ∀ (y_1 : Y), y_1 ≠ y → Commute f (u y_1)  ⊢ False -/ exact hx hy)))⟩
        --> hF : ¬F x
        · exact ⟨ψ, n, e, ⟨-1, by simp [z, hF]⟩, k⟩
      --> z : ¬(u x + 1) *ᵥ ψ = 0
      · exact ⟨_, z, mv ((uH x).add_left (.one_left _)) e, ⟨1, by simp [mul_add, u2, add_comm]⟩,
          fun y hy => (k y hy).imp fun _ => And.imp_left (mv ((uu x y).add_left (.one_left _)))⟩
  obtain ⟨ψ, n, e, k⟩ := this univ
  --> ψ : B → ℂ;  n : ψ ≠ 0;  e : H *ᵥ ψ = h.eigenvalues i • ψ
  --> k : ∀ x ∈ univ, ∃ s, u x *ᵥ ψ = s • ψ ∧ s * s = 1 ∧ (F x → s = 1)
  obtain ⟨c, hc⟩ := normalise n
  --> c : ℝ;  hc : IsState (c • ψ)
  exact ⟨_, _, p, hc, by rw [mulVec_smul, e, smul_comm], fun x => (k x (mem_univ _)).imp fun _ =>
    And.imp_left fun e => by rw [mulVec_smul, e, smul_comm]⟩

structure Maj (γ : Y → Matrix B B ℂ) : Prop where
  herm : ∀ i, (γ i)ᴴ = γ i
  sq : ∀ i, γ i * γ i = 1
  anti : ∀ i j, i ≠ j → γ i * γ j = -(γ j * γ i)

def bond (γ : Y → Matrix B B ℂ) (i j : Y) : Matrix B B ℂ := γ i * (-I) • γ j

section
variable {γ : Y → Matrix B B ℂ} (m : Maj γ) {i j k : Y}
include m
lemma Maj.swap (h : i ≠ j) (A : Matrix B B ℂ) : γ i * (γ j * A) = -(γ j * (γ i * A)) := by
  rw [← mul_assoc, m.anti i j h, neg_mul, mul_assoc]
lemma Maj.sq' (i : Y) (A : Matrix B B ℂ) : γ i * (γ i * A) = A := by rw [← mul_assoc, m.sq, one_mul]
lemma Maj.bond_herm (h : j ≠ i) : (bond γ i j)ᴴ = bond γ i j := by simp [bond, m.herm, m.anti j i h]
lemma Maj.bond_sq (h : j ≠ i) : bond γ i j * bond γ i j = 1 := by simp [bond, mul_assoc, m.swap h, m.sq, smul_smul]
lemma Maj.comm (h : k ≠ i) (g : k ≠ j) : Commute (γ k) (bond γ i j) := by
  simp [Commute, SemiconjBy, bond, mul_assoc, m.swap h, m.anti k j g]
lemma Maj.gram (h : IsState ψ) (i j : Y) : mean (γ i * γ j) ψ = if i = j then 1 else 0 := by
  split_ifs with e
  --> e : i = j  ⊢ mean (γ i * γ j) ψ = 1
  · rw [e, m.sq, mean_one h]
  --> e : ¬i = j  ⊢ mean (γ i * γ j) ψ = 0
  · have := mean_star (A := γ j * γ i) (ψ := ψ)
    --> this : mean (γ j * γ i)ᴴ ψ = mean (γ j * γ i) ψ
    simp [m.herm, m.anti i j e] at this ⊢; /-> this : -mean (γ j * γ i) ψ = mean (γ j * γ i) ψ  ⊢ mean (γ j * γ i) ψ = 0 -/ linarith
end

variable {n : ℕ}
abbrev Cell (n : ℕ) := Fin (n+1) × Fin (n+1)
def inn (e : Fin n × Fin n) : Cell n := (e.1.castSucc, e.2.castSucc)
def nb (e : Fin n × Fin n) : Fin 3 → Cell n := ![(e.1.succ, e.2.succ), (e.1.succ, e.2.castSucc), inn e]

/-- Minus the Hamiltonian of the itinerant fermions on an open patch, with z couplings `s`. -/
def free (γ : Cell n × Fin 4 → Matrix B B ℂ) (s : Cell n → Matrix B B ℂ) : Matrix B B ℂ :=
  ∑ e, (bond γ (inn e, 0) (nb e 0, 1) + bond γ (inn e, 0) (nb e 1, 1) + bond γ (inn e, 0) (inn e, 1) * s (inn e))
def gauge (γ : Cell n × Fin 4 → Matrix B B ℂ) (x : Cell n) : Matrix B B ℂ := bond γ (x, 2) (x, 3)

variable {γ : Cell n × Fin 4 → Matrix B B ℂ} (m : Maj γ) {z : ℝ}
include m

lemma Maj.gauge_comm (x y : Cell n) : Commute (gauge γ x) (gauge γ y) := by
  by_cases h : x = y
  --> h : x = y
  · rw [h]
  --> h : ¬x = y
  · exact (m.comm (by simp [h]) (by simp)).mul_left ((m.comm (by simp) (by simp [h])).smul_left _)
lemma Maj.gauge_bond (x a b : Cell n) : Commute (gauge γ x) (bond γ (a, 0) (b, 1)) :=
  (m.comm (by simp) (by simp)).mul_left ((m.comm (by simp) (by simp)).smul_left _)
omit m in
lemma free_comm {s : Cell n → Matrix B B ℂ} (h : ∀ a b, Commute A (bond γ (a, 0) (b, 1))) (k : ∀ x, Commute A (s x)) :
    Commute A (free γ s) :=
  Commute.sum_right _ _ _ fun _ _ => ((h ..).add_right (h ..)).add_right ((h ..).mul_right (k _))

/-- The two-point function of any state gives a state of the layers. -/
lemma Maj.layers (h : IsState ψ) : ∃ σ : St (Fin (n+1)) (2*n), σ.S = 0 ∧ ∀ r s i j : Fin (n+1),
    ((σ.v (2*r+1))ᵀ * σ.G * σ.v (2*s)) i j = mean (bond γ ((r, i), 0) ((s, j), 1)) ψ := by
  let V (f : Fin (n+1) → Matrix B B ℂ) : Matrix (B × Bool) (Fin (n+1)) ℝ :=
    .of fun p i => if p.2 then ((f i *ᵥ ψ) p.1).re else ((f i *ᵥ ψ) p.1).im
  have VV (f g) : (V f)ᵀ * V g = .of fun i j => mean ((f i)ᴴ * g j) ψ := by
    ext i j
    --> i j : Fin (n + 1)  ⊢ ((V f)ᵀ * V g) i j = of (fun i j => mean ((f i)ᴴ * g j) ψ) i j
    rw [of_apply, mean, ← mulVec_mulVec, dotProduct_mulVec, ← star_mulVec]
    --> ⊢ ((V f)ᵀ * V g) i j = (star (f i *ᵥ ψ) ⬝ᵥ g j *ᵥ ψ).re
    simp [V, mul_apply, dotProduct, Fintype.sum_prod_type]
  clear_value V
  refine ⟨⟨(B × Bool) ⊕ (B × Bool), fromBlocks 0 1 1 0, 0, fun t => if t % 2 = 0 then
    fromRows 0 (V fun i => (-I) • γ ((Fin.clamp (t/2) n, i), 1)) else fromRows (V fun i => γ ((Fin.clamp (t/2) n, i), 0)) 0,
    ⟨by simp [fromBlocks_transpose], by simp, by simp, by simp [fromBlocks_multiply]⟩, fun s hs t ht => ?_⟩, rfl, fun r s i j => ?_⟩
  --> s : ℕ;  hs : s ≤ 2 * n;  t : ℕ;  ht : t ≤ 2 * n
  --> ⊢ ((if s % 2 = 0 then fromRows 0 (V fun i => -I • γ ((Fin.clamp (s / 2) n, i), 1)) else (V fun i => γ ((Fin.clamp (s / 2) n, i), 0)).fromRows 0)ᵀ * if t % 2 = 0 then fromRows 0 (V fun i => -I • γ ((Fin.clamp (t / 2) n, i), 1)) else (V fun i => γ ((Fin.clamp (t / 2) n, i), 0)).fromRows 0) = if s = t then 1 else 0
  · split_ifs <;> first | omega | skip
    --> h✝² : s % 2 = 0;  h✝¹ : t % 2 = 0;  h✝ : s = t  ⊢ (fromRows 0 …)ᵀ * … = 1
    all_goals
      ext i j
      simp [transpose_fromRows, fromCols_mul_fromRows, VV, m.herm, smul_smul, m.gram h, one_apply, Fin.clamp]
      try first | omega | simp [‹s = t›]
  --> r s i j : Fin (n + 1)  ⊢ (long)
  · have e (r : Fin (n+1)) : Fin.clamp r n = r := by ext; /-> ⊢ ↑(Fin.clamp (↑r) n) = ↑r -/ simp [Fin.is_le]
    simp [transpose_fromRows, fromCols_mul_fromRows, fromCols_mul_fromBlocks, VV, m.herm, bond,
      show (2*r.1+1)/2 = r by omega, e]

theorem Maj.energy_le [Nonempty B] (hz : 0 ≤ z) {φ : B → ℂ} (hφ : IsState φ) :
    mean (free γ fun x => (2*z) • gauge γ x) φ ≤ z * (n+1) + n * ((n+1) * (2 * w z)) + n * (1 + 2*z) := by
  obtain ⟨E, ψ, p, h, e, k⟩ := top_state (H := free γ fun x => (2*z) • gauge γ x)
    (by simp [free, conjTranspose_sum, m.bond_herm, show ∀ x, (gauge γ x)ᴴ = gauge γ x from fun _ => m.bond_herm (by simp),
      fun x a b => (m.gauge_bond x a b).eq])
    (gauge γ) (fun _ => m.bond_sq (by simp)) m.gauge_comm
    fun x => free_comm (m.gauge_bond x) fun y => (m.gauge_comm x y).smul_right _
  --> E : ℝ;  ψ : B → ℂ;  p : (E • 1 - free γ fun x => (2 * z) • gauge γ x).PosSemidef;  h : IsState ψ
  --> e : (free γ fun x => (2 * z) • gauge γ x) *ᵥ ψ = E • ψ
  --> k : ∀ (x : Cell n), ∃ s, gauge γ x *ᵥ ψ = s • ψ ∧ s * s = 1 ∧ ((∃ f, f * f = 1 ∧ Commute f (free γ fun x => (2 * z) • gauge γ x) ∧ gauge γ x * f = -(f * gauge γ x) ∧ ∀ (y : Cell n), y ≠ x → Commute f (gauge γ y)) → s = 1)
  choose s es s2 _ using k
  --> s : Cell n → ℝ;  es : ∀ (x : Cell n), gauge γ x *ᵥ ψ = s x • ψ;  s2 : ∀ (x : Cell n), s x * s x = 1
  --> a✝ : ∀ (x : Cell n), (∃ f, f * f = 1 ∧ Commute f (free γ fun x => (2 * z) • gauge γ x) ∧ gauge γ x * f = -(f * gauge γ x) ∧ ∀ (y : Cell n), y ≠ x → Commute f (gauge γ y)) → s x = 1
  have p : 0 ≤ mean _ φ := p.re_dotProduct_nonneg φ
  --> p : 0 ≤ mean (E • 1 - free γ fun x => (2 * z) • gauge γ x) φ
  have e := mean_eig (A := 1) e
  --> e : mean (1 * free γ fun x => (2 * z) • gauge γ x) ψ = E * mean 1 ψ
  simp only [mean_sub, mean_smul, mean_one hφ, mean_one h, mul_one, one_mul, sub_nonneg] at p e
  --> p : mean (free γ fun x => (2 * z) • gauge γ x) φ ≤ E
  --> e : mean (free γ fun x => (2 * z) • gauge γ x) ψ = E
  refine p.trans ?_
  --> ⊢ E ≤ z * (↑n + 1) + ↑n * ((↑n + 1) * (2 * w z)) + ↑n * (1 + 2 * z)
  obtain ⟨σ, S0, O⟩ := m.layers h
  --> σ : St (Fin (n + 1)) (2 * n);  S0 : σ.S = 0
  --> O : ∀ (r s i j : Fin (n + 1)), ((σ.v (2 * ↑r + 1))ᵀ * σ.G * σ.v (2 * ↑s)) i j = mean (bond γ ((r, i), 0) ((s, j), 1)) ψ
  have O' (r s i j : Fin (n+1)) : ((σ.v (2*s))ᵀ * σ.G * σ.v (2*r+1)) j i = mean (bond γ ((r, i), 0) ((s, j), 1)) ψ := by
    rw [← O, ← transpose_apply (_ * σ.v (2*s))]; /-> ⊢ ((σ.v (2 * ↑s))ᵀ * σ.G * σ.v (2 * ↑r + 1)) j i = ((σ.v (2 * ↑r + 1))ᵀ * σ.G * σ.v (2 * ↑s))ᵀ j i -/ simp only [transpose_mul, σ.p.g, transpose_transpose, Matrix.mul_assoc]
  let U r := diagonal fun i => s (Fin.clamp r n, i)
  have L := lieb hz (U := U) (fun r => by simp [U, s2]) n σ
  --> L : σ.en z (word z U n) ≤ z * ↑(n + 1) + ↑n * (↑(n + 1) * (2 * w z))
  push_cast at L
  --> L : σ.en z (word z U n) ≤ z * (↑n + 1) + ↑n * ((↑n + 1) * (2 * w z))
  grw [← L, ← e]
  --> ⊢ mean (free γ fun x => (2 * z) • gauge γ x) ψ ≤ σ.en z (word z U n) + ↑n * (1 + 2 * z)
  rw [show n * (1 + 2*z) = ∑ _ : Fin n, (1 + 2*z) by simp; /-> ⊢ ↑n * (1 + 2 * z) = ↑n + ↑n * (2 * z) -/ ring]
  --> ⊢ mean (free γ fun x => (2 * z) • gauge γ x) ψ ≤ σ.en z (word z U n) + ∑ x, (1 + 2 * z)
  simp only [St.en, S0, sum_pairs, Matrix.mul_zero, Matrix.zero_mul, trace_zero, mul_zero, add_zero]
  --> ⊢ … ≤ ∑ r ∈ range n, (σ.link (word z U n (2 * r)) (2 * r) + σ.link (word z U n (2 * r + 1)) (2 * r + 1)) + ∑ x, (1 + 2 * z)
  rw [sum_range, ← sum_add_distrib, free, mean_sum, Fintype.sum_prod_type]
  --> ⊢ ∑ x, ∑ y, mean (bond γ (inn (x, y), 0) (nb (x, y) 0, 1) + bond γ (inn (x, y), 0) (nb (x, y) 1, 1) + bond γ (inn (x, y), 0) (inn (x, y), 1) * (2 * z) • gauge γ (inn (x, y))) ψ ≤ ∑ x, (σ.link (word z U n (2 * ↑x)) (2 * ↑x) + σ.link (word z U n (2 * ↑x + 1)) (2 * ↑x + 1) + (1 + 2 * z))
  refine sum_le_sum fun r _ => ?_
  --> r : Fin n;  x✝ : r ∈ univ
  --> ⊢ ∑ y, mean (bond γ (inn (r, y), 0) (nb (r, y) 0, 1) + bond γ (inn (r, y), 0) (nb (r, y) 1, 1) + bond γ (inn (r, y), 0) (inn (r, y), 1) * (2 * z) • gauge γ (inn (r, y))) ψ ≤ σ.link (word z U n (2 * ↑r)) (2 * ↑r) + σ.link (word z U n (2 * ↑r + 1)) (2 * ↑r + 1) + (1 + 2 * z)
  have w0 : word z U n (2*r) = (2*z) • diagonal fun i => s (r.castSucc, i) := by
    simp [word, U, show Fin.clamp r n = r.castSucc by ext; /-> ⊢ ↑(Fin.clamp (↑r) n) = ↑r.castSucc -/ simp]
  have w1 : word z U n (2*r+1) = T _ := by rw [word, if_neg (by omega), if_pos (by omega)]
  --> w1 : word z U n (2 * ↑r + 1) = T (n + 1)
  have O0 : ∀ i j, ((σ.v (2*r))ᵀ * σ.G * σ.v (2*r+1)) j i = _ := O' r.castSucc r.castSucc
  --> O0 : ∀ (i j : Fin (n + 1)), ((σ.v (2 * ↑r))ᵀ * σ.G * σ.v (2 * ↑r + 1)) j i = mean (bond γ ((r.castSucc, i), 0) ((r.castSucc, j), 1)) ψ
  have O1 : ∀ i j, ((σ.v (2*r+1))ᵀ * σ.G * σ.v (2*r+1+1)) i j = _ := O r.castSucc r.succ
  --> O1 : ∀ (i j : Fin (n + 1)), ((σ.v (2 * ↑r + 1))ᵀ * σ.G * σ.v (2 * ↑r + 1 + 1)) i j = mean (bond γ ((r.castSucc, i), 0) ((r.succ, j), 1)) ψ
  have t0 (i : Fin n) (j) : T (n+1) j i.castSucc = (if j = i.castSucc then 1 else 0) + if j = i.succ then 1 else 0 := by
    simp [T, Fin.ext_iff]
  have t1 (j) : T (n+1) j (.last n) = if j = .last n then 1 else 0 := by simp [T, Fin.ext_iff, j.2.ne]
  have b (a b : Cell n) : -1 ≤ mean (bond γ (a, 0) (b, 1)) ψ := by
    simpa using neg_le_of_abs_le (mean_abs (A := bond γ (a, 0) (b, 1)) (C := 1) h (m.bond_herm (by simp)) (by simp) (m.bond_sq (by simp)) (by simp))
  rw [σ.link_eq, σ.link_eq, ← sum_add_distrib, Fin.sum_univ_castSucc (n := n), add_assoc]
  refine le_add_of_le_of_nonneg (sum_le_sum fun i _ => le_of_eq ?_) ?_
  --> i : Fin n;  x✝ : i ∈ univ
  --> ⊢ mean (bond γ (inn (r, i), 0) (nb (r, i) 0, 1) + bond γ (inn (r, i), 0) (nb (r, i) 1, 1) + bond γ (inn (r, i), 0) (inn (r, i), 1) * (2 * z) • gauge γ (inn (r, i))) ψ = ∑ j, ((σ.v (2 * ↑r))ᵀ * σ.G * σ.v (2 * ↑r + 1)) i.castSucc j * word z U n (2 * ↑r) j i.castSucc + ∑ j, ((σ.v (2 * ↑r + 1))ᵀ * σ.G * σ.v (2 * ↑r + 1 + 1)) i.castSucc j * word z U n (2 * ↑r + 1) j i.castSucc
  · simp [w0, w1, O0, O1, t0, diagonal_apply, mul_add (_ : ℝ), sum_add_distrib, mean_eig (es _), inn, nb]; ring
  --> ⊢ 0 ≤ ∑ j, ((σ.v (2 * ↑r))ᵀ * σ.G * σ.v (2 * ↑r + 1)) (Fin.last n) j * word z U n (2 * ↑r) j (Fin.last n) + ∑ j, ((σ.v (2 * ↑r + 1))ᵀ * σ.G * σ.v (2 * ↑r + 1 + 1)) (Fin.last n) j * word z U n (2 * ↑r + 1) j (Fin.last n) + (1 + 2 * z)
  · simp [w0, w1, O0, O1, t1, diagonal_apply]
    --> ⊢ 0 ≤ mean (bond γ ((r.castSucc, Fin.last n), 0) ((r.castSucc, Fin.last n), 1)) ψ * (2 * z * s (r.castSucc, Fin.last n)) + mean (bond γ ((r.castSucc, Fin.last n), 0) ((r.succ, Fin.last n), 1)) ψ + (1 + 2 * z)
    have := σ.entry (s := 2*r) (t := 2*r+1) (by omega) (by omega) (.last n) (.last n)
    --> this : |((σ.v (2 * ↑r))ᵀ * σ.G * σ.v (2 * ↑r + 1)) (Fin.last n) (Fin.last n)| ≤ 1
    rw [O0, abs_le] at this
    --> this : -1 ≤ mean (bond γ ((r.castSucc, Fin.last n), 0) ((r.castSucc, Fin.last n), 1)) ψ ∧ mean (bond γ ((r.castSucc, Fin.last n), 0) ((r.castSucc, Fin.last n), 1)) ψ ≤ 1
    rcases mul_self_eq_one_iff.1 (s2 (r.castSucc, .last n)) with q | q <;> rw [q] <;>
    nlinarith [b (r.castSucc, .last n) (r.succ, .last n)]

/-- No one-fermion excitation improves the ground state without flux, and this bounds its energy. -/
theorem Maj.energy_ge [Nonempty B] (z : ℝ) :
    ∃ ψ, IsState ψ ∧ n^2 * (2 * w z) ≤ mean (free γ fun x => (2*z) • gauge γ x) ψ := by
  obtain ⟨E, ψ, p, h, e, k⟩ := top_state (H := free γ fun _ => (2*z) • 1)
    (by simp [free, conjTranspose_sum, m.bond_herm]) (gauge γ) (fun _ => m.bond_sq (by simp)) m.gauge_comm
    fun x => free_comm (m.gauge_bond x) fun y => (Commute.one_right _).smul_right _
  --> E : ℝ;  ψ : B → ℂ;  p : (E • 1 - free γ fun x => (2 * z) • 1).PosSemidef;  h : IsState ψ
  --> e : (free γ fun x => (2 * z) • 1) *ᵥ ψ = E • ψ
  --> k : ∀ (x : Cell n), ∃ s, gauge γ x *ᵥ ψ = s • ψ ∧ s * s = 1 ∧ ((∃ f, f * f = 1 ∧ Commute f (free γ fun x => (2 * z) • 1) ∧ gauge γ x * f = -(f * gauge γ x) ∧ ∀ (y : Cell n), y ≠ x → Commute f (gauge γ y)) → s = 1)
  have u (x) : gauge γ x *ᵥ ψ = (1:ℝ) • ψ := by
    obtain ⟨s, a, -, b⟩ := k x
    --> s : ℝ;  a : gauge γ x *ᵥ ψ = s • ψ
    --> b : (∃ f, f * f = 1 ∧ Commute f (free γ fun x => (2 * z) • 1) ∧ gauge γ x * f = -(f * gauge γ x) ∧ ∀ (y : Cell n), y ≠ x → Commute f (gauge γ y)) → s = 1
    rwa [← b ⟨γ (x, 3), m.sq _, free_comm (fun _ _ => m.comm (by simp) (by simp)) fun y => (Commute.one_right _).smul_right _,
      by simp [gauge, bond, mul_assoc, m.swap (i := (x, 3)) (j := (x, 2))], fun y hy => m.comm (by simp) (by simp [hy.symm])⟩]
  refine ⟨ψ, h, ?_⟩
  --> ⊢ ↑n ^ 2 * (2 * w z) ≤ mean (free γ fun x => (2 * z) • gauge γ x) ψ
  let c (e : (Fin n × Fin n) × Fin 3) : ℝ := ![1, 1, 2*z] e.2
  let a x := γ (x, 0); let b x := (-I) • γ (x, 1)
  have eH : (free γ fun _ => (2*z) • 1) = ∑ e, c e • bond γ (inn e.1, 0) (nb e.1 e.2, 1) := by
    rw [Fintype.sum_prod_type]; /-> ⊢ (free γ fun x => (2 * z) • 1) = ∑ x, ∑ y, c (x, y) • bond γ (inn (x, y).1, 0) (nb (x, y).1 (x, y).2, 1) -/ simp [free, c, Fin.sum_univ_three, nb]
  --> eH : (free γ fun x => (2 * z) • 1) = ∑ e, c e • bond γ (inn e.1, 0) (nb e.1 e.2, 1)
  have eE := mean_eig (A := 1) e
  --> eE : mean (1 * free γ fun x => (2 * z) • 1) ψ = E * mean 1 ψ
  rw [one_mul, mean_one h, mul_one] at eE
  --> eE : mean (free γ fun x => (2 * z) • 1) ψ = E
  rw [show mean _ ψ = E by rw [← eE]; /-> ⊢ mean (free γ fun x => (2 * z) • gauge γ x) ψ = mean (free γ fun x => (2 * z) • 1) ψ -/ simp [free, mean_eig (u _)]]
  --> ⊢ ↑n ^ 2 * (2 * w z) ≤ E
  generalize (free γ fun _ => (2*z) • 1) = H at *
  --> H : Matrix B B ℂ;  p : (E • 1 - H).PosSemidef;  e : H *ᵥ ψ = E • ψ
  --> k : ∀ (x : Cell n), ∃ s, gauge γ x *ᵥ ψ = s • ψ ∧ s * s = 1 ∧ ((∃ f, f * f = 1 ∧ Commute f H ∧ …) → s = 1)
  --> eH : H = ∑ e, c e • bond γ (inn e.1, 0) (nb e.1 e.2, 1);  eE : mean H ψ = E
  have D (X Z : Matrix B B ℂ) : mean (X * (E • 1 - H) * Z) ψ =
      ∑ e, c e * mean (X * (Z * bond γ (inn e.1, 0) (nb e.1 e.2, 1) - bond γ (inn e.1, 0) (nb e.1 e.2, 1) * Z)) ψ := by
    trans mean (X * Z * H) ψ - mean (X * H * Z) ψ
    --> ⊢ mean (X * (E • 1 - H) * Z) ψ = mean (X * Z * H) ψ - mean (X * H * Z) ψ
    · simp [mean_eig e, mul_sub, sub_mul]
    --> ⊢ mean (X * Z * H) ψ - mean (X * H * Z) ψ = …
    · simp [eH, Finset.mul_sum, Finset.sum_mul, mul_sub, mul_assoc]
  generalize E • 1 - H = G at p D
  --> G : Matrix B B ℂ;  p : G.PosSemidef;  D : ∀ (X Z : Matrix B B ℂ), mean (X * G * Z) ψ = …
  have ca (k x y) : a k * bond γ (x, 0) (y, 1) - bond γ (x, 0) (y, 1) * a k = (if k = x then 2 else 0 : ℝ) • b y := by
    split_ifs with q
    --> q : k = x  ⊢ a k * bond γ (x, 0) (y, 1) - bond γ (x, 0) (y, 1) * a k = 2 • b y
    · simp [q, a, b, bond, mul_assoc, m.anti (y, 1) (x, 0), m.sq']; /-> ⊢ -(I • γ (y, 1)) - I • γ (y, 1) = -(2 • I • γ (y, 1)) -/ module
    --> q : ¬k = x  ⊢ a k * bond γ (x, 0) (y, 1) - bond γ (x, 0) (y, 1) * a k = 0 • b y
    · rw [zero_smul, sub_eq_zero]; /-> ⊢ a k * bond γ (x, 0) (y, 1) = bond γ (x, 0) (y, 1) * a k -/ exact m.comm (by simp [q]) (by simp)
  have cb (k x y) : b k * bond γ (x, 0) (y, 1) - bond γ (x, 0) (y, 1) * b k = (if k = y then 2 else 0 : ℝ) • a x := by
    split_ifs with q
    --> q : k = y  ⊢ b k * bond γ (x, 0) (y, 1) - bond γ (x, 0) (y, 1) * b k = 2 • a x
    · simp [q, a, b, bond, mul_assoc, m.swap (i := (y, 1)) (j := (x, 0)), m.sq, smul_smul]; /-> ⊢ γ (x, 0) + γ (x, 0) = 2 • γ (x, 0) -/ module
    --> q : ¬k = y  ⊢ b k * bond γ (x, 0) (y, 1) - bond γ (x, 0) (y, 1) * b k = 0 • a x
    · rw [zero_smul, sub_eq_zero]; /-> ⊢ b k * bond γ (x, 0) (y, 1) = bond γ (x, 0) (y, 1) * b k -/ exact (m.comm (by simp) (by simp [q])).smul_left _
  have ab (x y) : (a x)ᴴ * b y = bond γ (x, 0) (y, 1) := by rw [m.herm]; /-> ⊢ γ (x, 0) * b y = bond γ (x, 0) (y, 1) -/ rfl
  have ba (x y) : (b y)ᴴ * a x = bond γ (x, 0) (y, 1) := by rw [← m.bond_herm (by simp), ← ab]; /-> ⊢ (b y)ᴴ * a x = ((a x)ᴴ * b y)ᴴ -/ simp
  have aa (x y) : mean ((a x)ᴴ * a y) ψ = if x = y then 1 else 0 := by simp [a, m.herm, m.gram h]
  clear_value a b
  simp only [eH, mean_sum, mean_smul] at eE
  --> eE : ∑ x, c x * mean (bond γ (inn x.1, 0) (nb x.1 x.2, 1)) ψ = E
  let F (a b : Cell n → Matrix B B ℂ) x y := mean ((a x)ᴴ * G * b y) ψ
  have tr : ∑ x, (F a a x x + F b b x x) = 4 * E := by
    simp only [F, D, ca, cb, mul_smul_comm, mean_smul, ab, ba, ← eE, ← sum_add_distrib, Finset.mul_sum]
    --> ⊢ ∑ x, ∑ x_1, (c x_1 * ((if x = inn x_1.1 then 2 else 0) * mean (bond γ (x, 0) (nb x_1.1 x_1.2, 1)) ψ) + c x_1 * ((if x = nb x_1.1 x_1.2 then 2 else 0) * mean (bond γ (inn x_1.1, 0) (x, 1)) ψ)) = ∑ i, 4 * (c i * mean (bond γ (inn i.1, 0) (nb i.1 i.2, 1)) ψ)
    rw [sum_comm]; congr! 1; simp [sum_add_distrib]; /-> x✝ : (Fin n × Fin n) × Fin 3;  a✝ : x✝ ∈ univ  ⊢ c x✝ * (2 * mean (bond γ (inn x✝.1, 0) (nb x✝.1 x✝.2, 1)) ψ) + c x✝ * (2 * mean (bond γ (inn x✝.1, 0) (nb x✝.1 x✝.2, 1)) ψ) = 4 * (c x✝ * mean (bond γ (inn x✝.1, 0) (nb x✝.1 x✝.2, 1)) ψ) -/ ring
  have off (g : Cell n → Cell n → ℝ) : ∑ x, ∑ y, F a b x y * g x y = ∑ e, c e * 2 * g (inn e.1) (nb e.1 e.2) := by
    simp only [F, D, cb, mul_smul_comm, mean_smul, aa, Finset.sum_mul]
    --> ⊢ ∑ x, ∑ x_1, ∑ i, c i * ((if x_1 = nb i.1 i.2 then 2 else 0) * if x = inn i.1 then 1 else 0) * g x x_1 = …
    rw [sum_congr rfl fun _ _ => sum_comm, sum_comm]; /-> ⊢ ∑ y, ∑ x, ∑ x_1, c y * ((if x_1 = nb y.1 y.2 then 2 else 0) * if x = inn y.1 then 1 else 0) * g x x_1 = … -/ simp
  have W := waves (u := univ) (O := F a b) (A := F a a) (B := F b b) fun s t => by
    --> s t : Cell n → ℝ
    --> ⊢ 0 ≤ ∑ x, ∑ y, (s x * s y * F a a x y + t x * t y * F b b x y - 2 * s x * t y * F a b x y)
    have q (a b) (s t : Cell n → ℝ) : mean ((∑ x, s x • a x)ᴴ * G * ∑ x, t x • b x) ψ = ∑ x, ∑ y, s x * t y * F a b x y := by
      simp only [conjTranspose_sum, Finset.sum_mul]
      --> ⊢ mean (∑ i, (s i • a i)ᴴ * G * ∑ x, t x • b x) ψ = ∑ x, ∑ y, s x * t y * F a b x y
      simp only [Finset.mul_sum, mean_sum]; congr! 2; simp [F]; ring
    refine (mean_cs p (∑ x, s x • a x) (∑ x, t x • b x) ψ).trans_eq ?_
    --> ⊢ mean ((∑ x, s x • a x)ᴴ * G * ∑ x, s x • a x) ψ + mean ((∑ x, t x • b x)ᴴ * G * ∑ x, t x • b x) ψ - 2 * mean ((∑ x, s x • a x)ᴴ * G * ∑ x, t x • b x) ψ = …
    simp only [q]; /-> ⊢ ∑ x, ∑ y, s x * s y * F a a x y + ∑ x, ∑ y, t x * t y * F b b x y - 2 * ∑ x, ∑ y, s x * t y * F a b x y = … -/ simp only [Finset.mul_sum, ← sum_add_distrib, ← sum_sub_distrib, mul_assoc]
  --> W : ∀ (α β : Cell n → ℝ), 2 * ∑ x, ∑ y, F a b x y * Real.cos (α x - β y) ≤ ∑ x, ∑ y, (F a a x y * Real.cos (α x - α y) + F b b x y * Real.cos (β x - β y))
  let P (x : Cell n) : ℤ × ℤ := (2 * x.2.1 - x.1.1, x.1.1)
  have iP (x y) : P x - P y = 0 ↔ x = y := by simp [P, Prod.ext_iff, Fin.ext_iff]; /-> ⊢ 2 * ↑↑x.2 - ↑↑x.1 - (2 * ↑↑y.2 - ↑↑y.1) = 0 ∧ ↑↑x.1 - ↑↑y.1 = 0 ↔ ↑x.1 = ↑y.1 ∧ ↑x.2 = ↑y.2 -/ omega
  have := av2_mono (f := fun x y => 4 * n^2 * disp z x y)
    (g := fun x y => ∑ q : Cell n × Cell n, (F a a q.1 q.2 + F b b q.1 q.2) * Real.cos (ph (P q.1 - P q.2) x y)) (fun x y => by
    --> x y : ℝ
    --> ⊢ 4 * ↑n ^ 2 * disp z x y ≤ ∑ q, (F a a q.1 q.2 + F b b q.1 q.2) * Real.cos (ph (P q.1 - P q.2) x y)
    obtain ⟨δ, h1, h2⟩ := phase z x y
    --> δ : ℝ;  h1 : disp z x y * Real.cos δ = 2 * Real.cos x + 2 * z * Real.cos y
    --> h2 : disp z x y * Real.sin δ = 2 * z * Real.sin y
    have := W (fun q => ph (P q) x y + (y - δ)) fun q => ph (P q) x y
    --> this : 2 * ∑ x_1, ∑ y_1, F a b x_1 y_1 * Real.cos (ph (P x_1) x y + (y - δ) - ph (P y_1) x y) ≤ ∑ x_1, ∑ y_1, (F a a x_1 y_1 * Real.cos (ph (P x_1) x y + (y - δ) - (ph (P y_1) x y + (y - δ))) + F b b x_1 y_1 * Real.cos (ph (P x_1) x y - ph (P y_1) x y))
    rw [off, Fintype.sum_prod_type, sum_congr rfl (g := fun _ => 2 * disp z x y)] at this
    --> this : 2 * ∑ x_1, 2 * disp z x y ≤ …
    · rw [Fintype.sum_prod_type]; simp [ph_sub, add_mul] at this ⊢; /-> this : 2 * (↑n * ↑n * (2 * disp z x y)) ≤ ∑ x_1, ∑ x_2, (F a a x_1 x_2 * Real.cos (ph (P x_1) x y - ph (P x_2) x y) + F b b x_1 x_2 * Real.cos (ph (P x_1) x y - ph (P x_2) x y))  ⊢ 4 * ↑n ^ 2 * disp z x y ≤ ∑ x_1, ∑ x_2, (F a a x_1 x_2 * Real.cos (ph (P x_1) x y - ph (P x_2) x y) + F b b x_1 x_2 * Real.cos (ph (P x_1) x y - ph (P x_2) x y)) -/ linarith
    --> this : 2 * ∑ x_1, ∑ y_1, c (x_1, y_1) * 2 * Real.cos (ph (P (inn (x_1, y_1).1)) x y + (y - δ) - ph (P (nb (x_1, y_1).1 (x_1, y_1).2)) x y) ≤ …
    --> ⊢ ∀ x_1 ∈ univ, ∑ y_1, c (x_1, y_1) * 2 * Real.cos (ph (P (inn (x_1, y_1).1)) x y + (y - δ) - ph (P (nb (x_1, y_1).1 (x_1, y_1).2)) x y) = 2 * disp z x y
    intro e _
    --> e : Fin n × Fin n;  a✝ : e ∈ univ
    --> ⊢ ∑ y_1, c (e, y_1) * 2 * Real.cos (ph (P (inn (e, y_1).1)) x y + (y - δ) - ph (P (nb (e, y_1).1 (e, y_1).2)) x y) = 2 * disp z x y
    have (k : Fin 3) : ph (P (inn e)) x y + (y - δ) - ph (P (nb e k)) x y = ![-x, x, y] k - δ := by
      fin_cases k <;> simp [ph, P, inn, nb] <;> ring
    simp only [this]; simp [c, Fin.sum_univ_three, Real.cos_sub]
    --> ⊢ 2 * (Real.cos x * Real.cos δ + -(Real.sin x * Real.sin δ)) + 2 * (Real.cos x * Real.cos δ + Real.sin x * Real.sin δ) + 2 * z * 2 * (Real.cos y * Real.cos δ + Real.sin y * Real.sin δ) = 2 * disp z x y
    linear_combination -2 * Real.cos δ * h1 - 2 * Real.sin δ * h2 + 2 * disp z x y * Real.sin_sq_add_cos_sq δ)
    (by unfold disp Q; fun_prop) (by unfold ph; /-> ⊢ Continuous fun p => ∑ q, (F a a q.1 q.2 + F b b q.1 q.2) * Real.cos (↑(P q.1 - P q.2).1 * p.1 + ↑(P q.1 - P q.2).2 * p.2) -/ fun_prop)
  --> this : (av2 fun x y => 4 * ↑n ^ 2 * disp z x y) ≤ av2 fun x y => ∑ q, (F a a q.1 q.2 + F b b q.1 q.2) * Real.cos (ph (P q.1 - P q.2) x y)
  rw [av2_sum _ (by unfold ph; fun_prop), Fintype.sum_prod_type] at this
  --> this : … ≤ ∑ x, ∑ y, av2 fun x_1 y_1 => (F a a (x, y).1 (x, y).2 + F b b (x, y).1 (x, y).2) * Real.cos (ph (P (x, y).1 - P (x, y).2) x_1 y_1)
  simp only [av2_mul, av_disp, av2_cos, iP, mul_ite, mul_one, mul_zero, sum_ite_eq, mem_univ, if_true, tr] at this
  --> this : 4 * ↑n ^ 2 * (2 * w z) ≤ 4 * E
  linarith

end Kitaev
end

/-! ## The Jordan-Wigner transformation, and the exact energy per site -/
noncomputable section
namespace Kitaev
open Finset Matrix
open Complex (I)

section
variable {Λ : Type} [Fintype Λ] [DecidableEq Λ]
lemma pauli_vec (a : Fin 3) (x : Λ) (ψ : (Λ → Fin 2) → ℂ) (s : Λ → Fin 2) :
    (pauli a x *ᵥ ψ) s = ∑ k, pauliMatrix a (s x) k * ψ (Function.update s x k) := by
  refine (Fintype.sum_of_injective _ (Function.update_injective s x) _ _ (fun t h => ?_) fun k => ?_).symm
  --> t : Λ → Fin 2;  h : t ∉ Set.range (Function.update s x)  ⊢ (fun j => pauli a x s j) t * ψ t = 0
  · simp only [pauli, of_apply]
    --> ⊢ (if ∀ (y : Λ), y ≠ x → s y = t y then pauliMatrix a (s x) (t x) else 0) * ψ t = 0
    rw [if_neg fun e => h ⟨t x, Function.update_eq_iff.2 ⟨rfl, e⟩⟩, zero_mul]
  --> k : Fin 2  ⊢ … = (fun j => pauli a x s j) (Function.update s x k) * ψ (Function.update s x k)
  · simp +contextual [pauli]

lemma pauli_mul (a b c : Fin 3) (e : ℂ) (x : Λ)
    (h : pauliMatrix a * pauliMatrix b = e • pauliMatrix c := by simp [pauliMatrix]) :
    pauli a x * pauli b x = e • pauli c x := by
  refine ext_iff_mulVec.2 fun ψ => funext fun s => ?_
  --> ψ : (Λ → Fin 2) → ℂ;  s : Λ → Fin 2  ⊢ ((pauli a x * pauli b x) *ᵥ ψ) s = ((e • pauli c x) *ᵥ ψ) s
  have h k := congrFun₂ h (s x) k
  --> h : ∀ (k : Fin 2), (pauliMatrix a * pauliMatrix b) (s x) k = (e • pauliMatrix c) (s x) k
  simp only [mul_apply, Fin.sum_univ_two, Matrix.smul_apply, smul_eq_mul] at h
  --> h : ∀ (k : Fin 2), pauliMatrix a (s x) 0 * pauliMatrix b 0 k + pauliMatrix a (s x) 1 * pauliMatrix b 1 k = e * pauliMatrix c (s x) k
  rw [← mulVec_mulVec, pauli_vec]; simp [pauli_vec, smul_mulVec]
  --> ⊢ pauliMatrix a (s x) 0 * (pauliMatrix b 0 0 * ψ (Function.update s x 0) + pauliMatrix b 0 1 * ψ (Function.update s x 1)) + pauliMatrix a (s x) 1 * (pauliMatrix b 1 0 * ψ (Function.update s x 0) + pauliMatrix b 1 1 * ψ (Function.update s x 1)) = e * (pauliMatrix c (s x) 0 * ψ (Function.update s x 0) + pauliMatrix c (s x) 1 * ψ (Function.update s x 1))
  linear_combination h 0 * ψ (Function.update s x 0) + h 1 * ψ (Function.update s x 1)

lemma pauli_sq (a : Fin 3) (x : Λ) : pauli a x * pauli a x = 1 := by
  refine ext_iff_mulVec.2 fun ψ => funext fun s => ?_
  --> ψ : (Λ → Fin 2) → ℂ;  s : Λ → Fin 2  ⊢ ((pauli a x * pauli a x) *ᵥ ψ) s = (1 *ᵥ ψ) s
  rw [← mulVec_mulVec, pauli_vec, one_mulVec]
  --> ⊢ ∑ k, pauliMatrix a (s x) k * (pauli a x *ᵥ ψ) (Function.update s x k) = ψ s
  conv_rhs => rw [← Function.update_eq_self x s]
  --> ⊢ ∑ k, pauliMatrix a (s x) k * (pauli a x *ᵥ ψ) (Function.update s x k) = ψ (Function.update s x (s x))
  generalize s x = k
  --> k : Fin 2
  --> ⊢ ∑ k_1, pauliMatrix a k k_1 * (pauli a x *ᵥ ψ) (Function.update s x k_1) = ψ (Function.update s x k)
  fin_cases a <;> fin_cases k <;> simp [pauli_vec, pauliMatrix, ← mul_assoc]

lemma pauli_comm (a b : Fin 3) {x y : Λ} (h : x ≠ y) : pauli a x * pauli b y = pauli b y * pauli a x := by
  refine ext_iff_mulVec.2 fun ψ => funext fun s => ?_
  --> ψ : (Λ → Fin 2) → ℂ;  s : Λ → Fin 2
  --> ⊢ ((pauli a x * pauli b y) *ᵥ ψ) s = ((pauli b y * pauli a x) *ᵥ ψ) s
  simp only [← mulVec_mulVec, pauli_vec]; simp [h, h.symm, Function.update_comm h]; ring

lemma pauli_herm (a : Fin 3) (x : Λ) : (pauli a x)ᴴ = pauli a x := by
  have (i j : Fin 2) : star (pauliMatrix a i j) = pauliMatrix a j i := by
    fin_cases a <;> fin_cases i <;> fin_cases j <;> simp [pauliMatrix]
  ext s t; /-> s t : Λ → Fin 2  ⊢ (pauli a x)ᴴ s t = pauli a x s t -/ simp only [pauli, conjTranspose_apply, of_apply, apply_ite star, this, star_zero, eq_comm (a := t _)]

lemma jordan_wigner (p : Λ → ℕ) (hp : p.Injective) : ∃ γ : Λ × Fin 2 → Operator Λ, Maj γ ∧
    (∀ x, pauli 2 x = bond γ (x, 0) (x, 1)) ∧ ∀ x y, p y = p x + 1 →
      pauli 0 x * pauli 0 y = bond γ (x, 1) (y, 0) ∧ pauli 1 y * pauli 1 x = bond γ (y, 1) (x, 0) := by
  let f k : Operator Λ := if h : ∃ x, p x = k then pauli 2 h.choose else 1
  have fp (x) : f (p x) = pauli 2 x := by simp [f, hp.eq_iff]
  have hf (k) : (∃ x, p x = k) ∨ f k = 1 ∧ ∀ x, p x ≠ k := by
    by_cases h : ∃ x, p x = k; /-> h : ∃ x, p x = k -/ exacts [.inl h, .inr ⟨dif_neg h, not_exists.1 h⟩]
  clear_value f
  obtain ⟨Z, Z0, Zs⟩ : ∃ Z : ℕ → Operator Λ, Z 0 = 1 ∧ ∀ k, Z (k+1) = Z k * f k :=
    ⟨Nat.rec 1 fun k A => A * f k, rfl, fun _ => rfl⟩
  have zz (x y : Λ) : Commute (pauli 2 x) (pauli 2 y) := by
    by_cases h : x = y; /-> h : x = y -/ exacts [by rw [h], pauli_comm _ _ h]
  have cZ (A : Operator Λ) (h : ∀ x, Commute A (pauli 2 x)) (k) : Commute A (Z k) := by
    induction k with
    --> ⊢ Commute A (Z 0)
    | zero => simp [Z0]
    --> ih : Commute A (Z k)  ⊢ Commute A (Z (k + 1))
    | succ k ih => rw [Zs]; apply ih.mul_right; obtain ⟨x, rfl⟩ | e := hf k; /-> x : Λ;  ih : Commute A (Z (p x))  ⊢ Commute A (f (p x)) -/ exacts [fp x ▸ h x, by simp [e]]
  have hZ (k) : (Z k)ᴴ = Z k ∧ Z k * Z k = 1 := by
    induction k with
    --> ⊢ (Z 0)ᴴ = Z 0 ∧ Z 0 * Z 0 = 1
    | zero => simp [Z0]
    | succ k ih =>
      --> ih : (Z k)ᴴ = Z k ∧ Z k * Z k = 1  ⊢ (Z (k + 1))ᴴ = Z (k + 1) ∧ Z (k + 1) * Z (k + 1) = 1
      obtain ⟨x, rfl⟩ | e := hf k
      --> x : Λ;  ih : (Z (p x))ᴴ = Z (p x) ∧ Z (p x) * Z (p x) = 1
      --> ⊢ (Z (p x + 1))ᴴ = Z (p x + 1) ∧ Z (p x + 1) * Z (p x + 1) = 1
      · have c := cZ _ (zz x) (p x)
        --> c : Commute (pauli 2 x) (Z (p x))
        simp [Zs, fp, ih, pauli_herm, c.eq, c.mul_mul_mul_comm, pauli_sq]
      --> e : f k = 1 ∧ ∀ (x : Λ), p x ≠ k
      · simpa [Zs, e]
  have sw (a : Fin 2) (y k) : pauli a.castSucc y * Z k = (if p y < k then -1 else 1 : ℂ) • (Z k * pauli a.castSucc y) := by
    induction k with
    --> ⊢ pauli a.castSucc y * Z 0 = (if p y < 0 then -1 else 1) • (Z 0 * pauli a.castSucc y)
    | zero => simp [Z0]
    | succ k ih =>
      --> ih : pauli a.castSucc y * Z k = (if p y < k then -1 else 1) • (Z k * pauli a.castSucc y)
      --> ⊢ pauli a.castSucc y * Z (k + 1) = (if p y < k + 1 then -1 else 1) • (Z (k + 1) * pauli a.castSucc y)
      rw [Zs, ← mul_assoc, ih]
      --> ⊢ (if p y < k then -1 else 1) • (Z k * pauli a.castSucc y) * f k = (if p y < k + 1 then -1 else 1) • (Z k * f k * pauli a.castSucc y)
      obtain ⟨x, rfl⟩ | e := hf k
      --> x : Λ
      --> ih : pauli a.castSucc y * Z (p x) = (if p y < p x then -1 else 1) • (Z (p x) * pauli a.castSucc y)
      --> ⊢ (if p y < p x then -1 else 1) • (Z (p x) * pauli a.castSucc y) * f (p x) = (if p y < p x + 1 then -1 else 1) • (Z (p x) * f (p x) * pauli a.castSucc y)
      · by_cases h : y = x
        --> h : y = x
        · fin_cases a <;> simp [h, fp, mul_assoc, pauli_mul 0 2 1 (-I) x, pauli_mul 2 0 1 I x, pauli_mul 1 2 0 I x, pauli_mul 2 1 0 (-I) x]
        --> h : ¬y = x
        · simp [fp, mul_assoc, pauli_comm _ _ h, (hp.ne h).le_iff_lt]
      --> e : f k = 1 ∧ ∀ (x : Λ), p x ≠ k
      · simp [e, (e.2 y).le_iff_lt]
  let γ (q : Λ × Fin 2) := Z (p q.1) * pauli q.2.castSucc q.1
  have mul (x y a b) : γ (x, a) * γ (y, b) = (if p x < p y then -1 else 1 : ℂ) •
      (Z (p x) * Z (p y) * (pauli a.castSucc x * pauli b.castSucc y)) := by
    simp only [γ]; rw [mul_assoc, ← mul_assoc (pauli _ x), sw]; /-> ⊢ Z (p x) * ((if p x < p y then -1 else 1) • (Z (p y) * pauli a.castSucc x) * pauli b.castSucc y) = … -/ simp only [smul_mul_assoc, mul_smul_comm, mul_assoc]
  have m : Maj γ := by
    refine ⟨fun q => by simp [γ, hZ, pauli_herm, sw], fun ⟨x, a⟩ => by simp [mul, hZ, pauli_sq], fun ⟨x, a⟩ ⟨y, b⟩ h => ?_⟩
    --> x✝¹ x✝ : Λ × Fin 2;  x : Λ;  a : Fin 2;  y : Λ;  b : Fin 2;  h : (x, a) ≠ (y, b)
    --> ⊢ γ (x, a) * γ (y, b) = -(γ (y, b) * γ (x, a))
    rw [mul, mul, (cZ _ (fun y => (cZ _ (zz y) (p x)).symm) (p y)).eq]
    --> ⊢ (if p x < p y then -1 else 1) • (Z (p y) * Z (p x) * (pauli a.castSucc x * pauli b.castSucc y)) = -((if p y < p x then -1 else 1) • (Z (p y) * Z (p x) * (pauli b.castSucc y * pauli a.castSucc x)))
    by_cases e : x = y
    --> e : x = y
    · subst e; /-> h : (x, a) ≠ (x, b)  ⊢ (if p x < p x then -1 else 1) • (Z (p x) * Z (p x) * (pauli a.castSucc x * pauli b.castSucc x)) = -((if p x < p x then -1 else 1) • (Z (p x) * Z (p x) * (pauli b.castSucc x * pauli a.castSucc x))) -/ fin_cases a <;> fin_cases b <;> simp [pauli_mul 0 1 2 I x, pauli_mul 1 0 2 (-I) x] at h ⊢
    --> e : ¬x = y
    · rcases (hp.ne e).lt_or_gt with l | l <;> simp [l, l.not_gt, pauli_comm _ _ e]
  refine ⟨γ, m, fun x => by simp [bond, mul, hZ, pauli_mul 0 1 2 I x, smul_smul], fun x y h => ?_⟩
  --> x y : Λ;  h : p y = p x + 1
  simp only [bond, mul_smul_comm, m.anti (y, 1) (x, 0) (by simp)]
  --> ⊢ pauli 0 x * pauli 0 y = -I • (γ (x, 1) * γ (y, 0)) ∧ pauli 1 y * pauli 1 x = -I • -(γ (x, 0) * γ (y, 1))
  simp [mul, h, Zs, fp, ← mul_assoc, hZ, pauli_mul 2 0 1 I x, pauli_mul 2 1 0 (-I) x, smul_smul]
  --> ⊢ pauli 1 y * pauli 1 x = pauli 1 x * pauli 1 y
  exact pauli_comm _ _ (by rintro rfl; /-> h : p y = p y + 1  ⊢ False -/ omega)
end

/-- Up to the bonds along two seams, the Hamiltonian is that of the fermions. -/
lemma fermionise (n : ℕ) {z : ℝ} (hz : 0 ≤ z) (hJ : zCoupling = 2 * z) : ∃ γ : Cell n × Fin 4 → Operator (Site (n+1)), Maj γ ∧
    ∀ ψ, IsState ψ → |mean (hamiltonian (n+1)) ψ + mean (free γ fun x => (2*z) • gauge γ x) ψ| ≤ (2*n+1) * (2 + 2*z) := by
  let c : Cell n ≃ ZMod (n+1) × ZMod (n+1) := ⟨fun x => (x.2.1, x.1.1 - x.2.1),
    fun x => (⟨(x.1 + x.2).val, ZMod.val_lt _⟩, ⟨x.1.val, ZMod.val_lt _⟩),
    fun x => by ext <;> simp [Fin.is_le], fun x => by simp only [ZMod.natCast_zmod_val, add_sub_cancel_left]⟩
  let S : Cell n × Fin 2 ≃ Site (n+1) := (c.prodCongr (.refl _)).trans (.prodAssoc ..)
  have eS (x k) : S (x, k) = ((x.2.1 : ZMod (n+1)), (x.1.1 - x.2.1 : ZMod (n+1)), k) := rfl
  let p (x : Cell n × Fin 2) := 2 * (finProdFinEquiv x.1).1 + if x.2 = 0 then 2*n+3 else 0
  have hp : p.Injective := fun x y h => by
    --> x y : Cell n × Fin 2;  h : p x = p y  ⊢ x = y
    refine Prod.ext (finProdFinEquiv.injective ?_) ?_ <;> unfold p at h <;> split_ifs at h <;> omega
  obtain ⟨g, m, g2, g0⟩ := jordan_wigner _ (hp.comp S.symm.injective)
  --> g : Site (n + 1) × Fin 2 → Operator (Site (n + 1));  m : Maj g
  --> g2 : ∀ (x : Site (n + 1)), pauli 2 x = bond g (x, 0) (x, 1)
  --> g0 : ∀ (x y : Site (n + 1)), (p ∘ ⇑S.symm) y = (p ∘ ⇑S.symm) x + 1 → pauli 0 x * pauli 0 y = bond g (x, 1) (y, 0) ∧ pauli 1 y * pauli 1 x = bond g (y, 1) (x, 0)
  let γ (x : Cell n × Fin 4) := g (S (x.1, ![0, 1, 0, 1] x.2), ![1, 0, 0, 1] x.2)
  have M : Maj γ := ⟨fun _ => m.herm _, fun _ => m.sq _, fun ⟨x, a⟩ ⟨y, b⟩ h => m.anti _ _ (by
    --> x✝¹ x✝ : Cell n × Fin 4;  x : Cell n;  a : Fin 4;  y : Cell n;  b : Fin 4;  h : (x, a) ≠ (y, b)
    --> ⊢ (S ((x, a).1, ![0, 1, 0, 1] (x, a).2), ![1, 0, 0, 1] (x, a).2) ≠ (S ((y, b).1, ![0, 1, 0, 1] (y, b).2), ![1, 0, 0, 1] (y, b).2)
    fin_cases a <;> fin_cases b <;> simp at h ⊢ <;> exact h)⟩
  refine ⟨γ, M, fun ψ h => ?_⟩
  --> ψ : (Site (n + 1) → Fin 2) → ℂ;  h : IsState ψ
  let F (x : ZMod (n+1) × ZMod (n+1)) := mean (B := Site (n+1) → Fin 2) (pauli 0 (x.1, x.2, 0) * pauli 0 (x.1 + 1, x.2, 1) +
    pauli 1 (x.1, x.2, 0) * pauli 1 (x.1, x.2 + 1, 1) + (2*z) • (pauli 2 (x.1, x.2, 0) * pauli 2 (x.1, x.2, 1))) ψ
  have e1 : mean (hamiltonian (n+1)) ψ = -∑ x, F (c x) := by
    rw [c.sum_comp]; /-> ⊢ mean (hamiltonian (n + 1)) ψ = -∑ i, F i -/ simp only [hamiltonian, hJ, mean_neg, mean_sum, Fintype.sum_prod_type, F]
  have bF (x) : |F x| ≤ 2 + 2*z := by
    have b (a) (x y : Site (n+1)) := mean_abs h (pauli_herm a x) (pauli_herm a y) (pauli_sq ..) (pauli_sq ..)
    --> b : ∀ (a : Fin 3) (x y : Site (n + 1)), |mean (pauli a x * pauli a y) ψ| ≤ 1
    simp only [F, mean_add, mean_smul]
    --> ⊢ |mean (pauli 0 (x.1, x.2, 0) * pauli 0 (x.1 + 1, x.2, 1)) ψ + mean (pauli 1 (x.1, x.2, 0) * pauli 1 (x.1, x.2 + 1, 1)) ψ + 2 * z * mean (pauli 2 (x.1, x.2, 0) * pauli 2 (x.1, x.2, 1)) ψ| ≤ 2 + 2 * z
    grw [abs_add_le, abs_add_le, abs_mul, b, b, b]; /-> ⊢ 1 + 1 + |2 * z| * 1 ≤ 2 + 2 * z -/ rw [abs_of_nonneg] <;> linarith
  have e2 : mean (free γ fun x => (2*z) • gauge γ x) ψ = ∑ e, F (c (inn e)) := by
    rw [free, mean_sum]; refine sum_congr rfl fun e _ => congrArg (mean · ψ) ?_
    --> e : Fin n × Fin n;  x✝ : e ∈ univ
    --> ⊢ bond γ (inn e, 0) (nb e 0, 1) + bond γ (inn e, 0) (nb e 1, 1) + bond γ (inn e, 0) (inn e, 1) * (2 * z) • gauge γ (inn e) = pauli 0 ((c (inn e)).1, (c (inn e)).2, 0) * pauli 0 ((c (inn e)).1 + 1, (c (inn e)).2, 1) + pauli 1 ((c (inn e)).1, (c (inn e)).2, 0) * pauli 1 ((c (inn e)).1, (c (inn e)).2 + 1, 1) + (2 * z) • (pauli 2 ((c (inn e)).1, (c (inn e)).2, 0) * pauli 2 ((c (inn e)).1, (c (inn e)).2, 1))
    refine congrArg₂ _ (congrArg₂ _ ?_ ?_) ?_
    --> ⊢ bond γ (inn e, 0) (nb e 0, 1) = …
    · refine (g0 (S (inn e, 0)) (S (nb e 0, 1)) (by simp [p, inn, nb]; ring)).1.symm.trans ?_
      --> ⊢ pauli 0 (S (inn e, 0)) * pauli 0 (S (nb e 0, 1)) = …
      simp [eS, c, inn, nb]
    --> ⊢ bond γ (inn e, 0) (nb e 1, 1) = …
    · refine (g0 (S (nb e 1, 1)) (S (inn e, 0)) (by simp [p, inn, nb]; ring)).2.symm.trans ?_
      --> ⊢ pauli 1 (S (inn e, 0)) * pauli 1 (S (nb e 1, 1)) = …
      simp [eS, c, inn, nb, sub_add_eq_add_sub]
    --> ⊢ bond γ (inn e, 0) (inn e, 1) * (2 * z) • gauge γ (inn e) = (2 * z) • (pauli 2 ((c (inn e)).1, (c (inn e)).2, 0) * pauli 2 ((c (inn e)).1, (c (inn e)).2, 1))
    · generalize inn e = x
      --> x : Cell n
      --> ⊢ bond γ (x, 0) (x, 1) * (2 * z) • gauge γ x = (2 * z) • (pauli 2 ((c x).1, (c x).2, 0) * pauli 2 ((c x).1, (c x).2, 1))
      show _ = (2*z) • (pauli 2 (S (x, 0)) * pauli 2 (S (x, 1)))
      --> ⊢ bond γ (x, 0) (x, 1) * (2 * z) • gauge γ x = (2 * z) • (pauli 2 (S (x, 0)) * pauli 2 (S (x, 1)))
      rw [g2, g2, mul_smul_comm]; congr 1
      --> ⊢ bond γ (x, 0) (x, 1) * gauge γ x = bond g (S (x, 0), 0) (S (x, 0), 1) * bond g (S (x, 1), 0) (S (x, 1), 1)
      show _ = bond γ (x, 2) (x, 0) * bond γ (x, 1) (x, 3)
      --> ⊢ bond γ (x, 0) (x, 1) * gauge γ x = bond γ (x, 2) (x, 0) * bond γ (x, 1) (x, 3)
      simp [gauge, bond, mul_assoc, M.swap (i := (x, 2)) (j := (x, 0)), M.swap (i := (x, 2)) (j := (x, 1))]
  clear_value F
  rw [e1, e2, show -∑ x, F (c x) + ∑ e, F (c (inn e)) = -(∑ r : Fin n, F (c (r.castSucc, .last n)) + ∑ i, F (c (.last n, i))) by
    simp only [Fintype.sum_prod_type, Fin.sum_univ_castSucc (n := n), sum_add_distrib, inn]; /-> ⊢ -(∑ x, ∑ i, F (c (x.castSucc, i.castSucc)) + ∑ x, F (c (x.castSucc, Fin.last n)) + (∑ i, F (c (Fin.last n, i.castSucc)) + F (c (Fin.last n, Fin.last n)))) + ∑ x, ∑ i, F (c (x.castSucc, i.castSucc)) = -(∑ x, F (c (x.castSucc, Fin.last n)) + (∑ i, F (c (Fin.last n, i.castSucc)) + F (c (Fin.last n, Fin.last n)))) -/ ring]
  --> ⊢ |(-(∑ r, F (c (r.castSucc, Fin.last n)) + ∑ i, F (c (Fin.last n, i))))| ≤ (2 * ↑n + 1) * (2 + 2 * z)
  grw [abs_neg, abs_add_le, abs_sum_le_sum_abs, abs_sum_le_sum_abs]
  --> ⊢ ∑ i, |F (c (i.castSucc, Fin.last n))| + ∑ i, |F (c (Fin.last n, i))| ≤ (2 * ↑n + 1) * (2 + 2 * z)
  exact (add_le_add (sum_le_sum fun _ _ => bF _) (sum_le_sum fun _ _ => bF _)).trans_eq (by simp; /-> ⊢ ↑n * 2 + ↑n * (2 * z) + ((↑n + 1) * 2 + (↑n + 1) * (2 * z)) = (2 * ↑n + 1) * (2 + 2 * z) -/ ring)

/-- The ground-state energy per site tends to exactly `-w z`. -/
theorem exact_energy {z a b : ℝ} (hz : 0 ≤ z) (hJ : zCoupling = 2 * z) (ha : w z < a) (hb : b < w z) :
    Claim (-a) ∧ ¬Claim (-b) := by
  have ev {e : ℝ} (h : 0 < e) (C : ℝ) : ∀ᶠ L : ℕ in .atTop, C < L * e :=
    (tendsto_natCast_atTop_atTop.atTop_mul_const h).eventually_gt_atTop C
  have w0 := w_nonneg z
  --> w0 : 0 ≤ w z
  constructor
  --> ⊢ Claim (-a)
  · filter_upwards [ev (sub_pos.2 ha) (4 + 4*z)] with L hL L0 ψ h
    --> L : ℕ;  hL : 4 + 4 * z < ↑L * (a - w z);  L0 : NeZero L;  ψ : (Site L → Fin 2) → ℂ;  h : IsState ψ
    --> ⊢ 2 * ↑L ^ 2 * -a ≤ mean (hamiltonian L) ψ
    obtain ⟨n, rfl⟩ := Nat.exists_eq_add_one_of_ne_zero L0.1
    --> n : ℕ;  hL : 4 + 4 * z < ↑(n + 1) * (a - w z);  L0 : NeZero (n + 1);  ψ : (Site (n + 1) → Fin 2) → ℂ
    --> ⊢ 2 * ↑(n + 1) ^ 2 * -a ≤ mean (hamiltonian (n + 1)) ψ
    obtain ⟨γ, m, e⟩ := fermionise n hz hJ
    --> γ : Cell n × Fin 4 → Operator (Site (n + 1));  m : Maj γ
    --> e : ∀ (ψ : (Site (n + 1) → Fin 2) → ℂ), IsState ψ → |mean (hamiltonian (n + 1)) ψ + mean (free γ fun x => (2 * z) • gauge γ x) ψ| ≤ (2 * ↑n + 1) * (2 + 2 * z)
    have n0 : (0:ℝ) ≤ n := n.cast_nonneg
    push_cast at hL ⊢
    --> hL : 4 + 4 * z < (↑n + 1) * (a - w z)  ⊢ 2 * (↑n + 1) ^ 2 * -a ≤ mean (hamiltonian (n + 1)) ψ
    linarith [neg_le_of_abs_le (e ψ h), m.energy_le hz h, mul_le_mul_of_nonneg_left hL.le n0, mul_nonneg n0 hz, mul_nonneg n0 w0]
  --> ⊢ ¬Claim (-b)
  · intro c
    --> c : Claim (-b)  ⊢ False
    obtain ⟨L, c, hL, L0⟩ := (c.and ((ev (sub_pos.2 hb) (2 + 2*z + 2 * w z)).and (Filter.eventually_ne_atTop 0))).exists
    --> L : ℕ
    --> c : ∀ [inst : NeZero L] (ψ : (Site L → Fin 2) → ℂ), IsState ψ → 2 * ↑L ^ 2 * -b ≤ mean (hamiltonian L) ψ
    --> hL : 2 + 2 * z + 2 * w z < ↑L * (w z - b);  L0 : L ≠ 0
    obtain ⟨n, rfl⟩ := Nat.exists_eq_add_one_of_ne_zero L0
    --> n : ℕ
    --> c : ∀ [inst : NeZero (n + 1)] (ψ : (Site (n + 1) → Fin 2) → ℂ), IsState ψ → 2 * ↑(n + 1) ^ 2 * -b ≤ mean (hamiltonian (n + 1)) ψ
    --> hL : 2 + 2 * z + 2 * w z < ↑(n + 1) * (w z - b);  L0 : n + 1 ≠ 0
    obtain ⟨γ, m, e⟩ := fermionise n hz hJ
    --> γ : Cell n × Fin 4 → Operator (Site (n + 1));  m : Maj γ
    --> e : ∀ (ψ : (Site (n + 1) → Fin 2) → ℂ), IsState ψ → |mean (hamiltonian (n + 1)) ψ + mean (free γ fun x => (2 * z) • gauge γ x) ψ| ≤ (2 * ↑n + 1) * (2 + 2 * z)
    obtain ⟨ψ, h, k⟩ := m.energy_ge z
    --> ψ : (Site (n + 1) → Fin 2) → ℂ;  h : IsState ψ
    --> k : ↑n ^ 2 * (2 * w z) ≤ mean (free γ fun x => (2 * z) • gauge γ x) ψ
    have n0 : (0:ℝ) ≤ n := n.cast_nonneg
    have c := c ψ h
    --> c : 2 * ↑(n + 1) ^ 2 * -b ≤ mean (hamiltonian (n + 1)) ψ
    push_cast at hL c
    --> hL : 2 + 2 * z + 2 * w z < (↑n + 1) * (w z - b)
    --> c : 2 * (↑n + 1) ^ 2 * -b ≤ mean (hamiltonian (n + 1)) ψ
    linarith [le_of_abs_le (e ψ h), mul_le_mul_of_nonneg_left hL.le n0]

end Kitaev
end

/-! ## The differential equations of three moments of the dispersion -/
noncomputable section
namespace Kitaev
open Real Set Filter Topology MeasureTheory

def Ex (z : ℝ) (p : ℝ → ℝ → ℝ) : ℝ := av2 fun x y => √(Q z (cos x) (cos y)) * p (cos x) (cos y)
def mo (i j : ℕ) (z : ℝ) : ℝ := Ex z fun c d => c^i * d^j

@[fun_prop] lemma mo_cont (i j : ℕ) : Continuous (mo i j) := by unfold mo Ex av2 Q; /-> ⊢ Continuous fun z => av fun x => av fun y => (fun x y => √(z ^ 2 + cos x ^ 2 + 2 * z * cos x * cos y) * (fun c d => c ^ i * d ^ j) (cos x) (cos y)) x y -/ fun_prop
lemma w_eq (z : ℝ) : w z = mo 0 0 z := by simp [w, mo, Ex]

lemma cos_countable (a : ℝ) : {x | cos x ^ 2 = a}.Countable := by
  rcases eq_empty_or_nonempty {x | cos x ^ 2 = a} with h | ⟨t, ht⟩
  --> h : {x | cos x ^ 2 = a} = ∅
  · simp [h]
  --> t : ℝ;  ht : t ∈ {x | cos x ^ 2 = a}
  refine ((countable_range fun k : ℤ => k*π + t).union (countable_range fun k : ℤ => k*π - t)).mono fun x hx => ?_
  --> x : ℝ;  hx : x ∈ {x | cos x ^ 2 = a}  ⊢ x ∈ (range fun k => ↑k * π + t) ∪ range fun k => ↑k * π - t
  obtain ⟨k, h | h⟩ := cos_eq_cos_iff.1 (show cos (2*t) = cos (2*x) by rw [cos_two_mul, cos_two_mul, ht, hx])
  --> k : ℤ;  h : 2 * x = 2 * ↑k * π + 2 * t
  exacts [.inl ⟨k, by linarith⟩, .inr ⟨k, by linarith⟩]

/-- Integration by parts along a vector field that is tangent to `Q = 0`. -/
lemma parts {z : ℝ} (hz : z ≠ 0) (P R l : ℝ → ℝ → ℝ) {p : ℝ → ℝ → ℝ}
    (h : ∀ c d, ∃ a b, HasDerivAt (P · d) a c ∧ HasDerivAt (R c ·) b d ∧
      (c^2-1) * P c d * (c + z*d) + (d^2-1) * R c d * z * c = l c d * Q z c d ∧
      p c d = l c d + c * P c d + (c^2-1) * a + d * R c d + (d^2-1) * b)
    (hP : Differentiable ℝ fun x : ℝ × ℝ => P x.1 x.2) (hR : Differentiable ℝ fun x : ℝ × ℝ => R x.1 x.2)
    (hp : Continuous fun x : ℝ × ℝ => p x.1 x.2) : Ex z p = 0 := by
  let q := fun x : ℝ × ℝ => Q z (cos x.1) (cos x.2)
  let f := fun x => √(q x) * (sin x.1 * P (cos x.1) (cos x.2))
  let g := fun x => √(q x) * (sin x.2 * R (cos x.1) (cos x.2))
  let D := fun x => √(q x) * p (cos x.1) (cos x.2)
  have dq : Differentiable ℝ q := by unfold q Q; /-> ⊢ Differentiable ℝ fun x => z ^ 2 + cos x.1 ^ 2 + 2 * z * cos x.1 * cos x.2 -/ fun_prop
  have := dq.continuous; have := hP.continuous; have := hR.continuous
  --> this✝¹ : Continuous q;  this✝ : Continuous fun x => P x.1 x.2;  this : Continuous fun x => R x.1 x.2
  have hs : {x | q x = 0}.Countable := ((cos_countable (z^2)).prod (cos_countable 1)).mono fun x hx => by
    --> x : ℝ × ℝ;  hx : x ∈ {x | q x = 0}  ⊢ x ∈ {x | cos x ^ 2 = z ^ 2} ×ˢ {x | cos x ^ 2 = 1}
    obtain ⟨a, b⟩ := (add_eq_zero_iff_of_nonneg (sq_nonneg _) (sq_nonneg _)).1 ((Q_eq ..).symm.trans hx)
    --> a : (cos x.1 + z * cos x.2) ^ 2 = 0;  b : (z * sin x.2) ^ 2 = 0
    have := sin_sq_add_cos_sq x.2
    --> this : sin x.2 ^ 2 + cos x.2 ^ 2 = 1
    simp [hz] at a b
    --> a : cos x.1 + z * cos x.2 = 0;  b : sin x.2 = 0
    constructor <;> show _ = _ <;> grind
  have df (x) (e : q x ≠ 0) := (show DifferentiableAt ℝ f x by unfold f; fun_prop (disch := exact e)).hasFDerivAt
  --> df : ∀ (x : ℝ × ℝ), q x ≠ 0 → HasFDerivAt f (fderiv ℝ f x) x
  have dg (x) (e : q x ≠ 0) := (show DifferentiableAt ℝ g x by unfold g; fun_prop (disch := exact e)).hasFDerivAt
  --> dg : ∀ (x : ℝ × ℝ), q x ≠ 0 → HasFDerivAt g (fderiv ℝ g x) x
  have key (x) (e : q x ≠ 0) : D x - fderiv ℝ f x (1, 0) - fderiv ℝ g x (0, 1) = 0 := by
    obtain ⟨x, y⟩ := x
    --> x y : ℝ;  e : q (x, y) ≠ 0  ⊢ D (x, y) - (fderiv ℝ f (x, y)) (1, 0) - (fderiv ℝ g (x, y)) (0, 1) = 0
    obtain ⟨a, b, ha, hb, h1, h2⟩ := h (cos x) (cos y)
    --> a b : ℝ;  ha : HasDerivAt (fun x => P x (cos y)) a (cos x)
    --> hb : HasDerivAt (fun x_1 => R (cos x) x_1) b (cos y)
    --> h1 : (cos x ^ 2 - 1) * P (cos x) (cos y) * (cos x + z * cos y) + (cos y ^ 2 - 1) * R (cos x) (cos y) * z * cos x = l (cos x) (cos y) * Q z (cos x) (cos y)
    --> h2 : p (cos x) (cos y) = l (cos x) (cos y) + cos x * P (cos x) (cos y) + (cos x ^ 2 - 1) * a + cos y * R (cos x) (cos y) + (cos y ^ 2 - 1) * b
    have ha : HasDerivAt (fun x => P (cos x) (cos y)) _ x := ha.comp x d_cos
    --> ha : HasDerivAt (fun x => P (cos x) (cos y)) (a * -sin x) x
    have hb : HasDerivAt (fun y => R (cos x) (cos y)) _ y := hb.comp y d_cos
    --> hb : HasDerivAt (fun y => R (cos x) (cos y)) (b * -sin y) y
    have qa : HasDerivAt (fun x => q (x, y)) (-2 * sin x * (cos x + z * cos y)) x := by simp only [q, Q]; diff; /-> ⊢ 0 + 2 * cos x ^ 1 * -sin x + ((0 * cos x + 2 * z * -sin x) * cos y + 2 * z * cos x * 0) = -2 * sin x * (cos x + z * cos y) -/ ring
    have qb : HasDerivAt (fun y => q (x, y)) (-2 * sin y * z * cos x) y := by simp only [q, Q]; diff; /-> ⊢ 0 + (0 * cos y + 2 * z * cos x * -sin y) = -2 * sin y * z * cos x -/ ring
    have f1 := (df (x, y) e).comp_hasDerivAt x (d_id.prodMk (hasDerivAt_const x y))
    --> f1 : HasDerivAt (f ∘ fun x => (x, y)) ((fderiv ℝ f (x, y)) (1, 0)) x
    have g1 := (dg (x, y) e).comp_hasDerivAt y ((hasDerivAt_const y x).prodMk d_id)
    --> g1 : HasDerivAt (g ∘ Prod.mk x) ((fderiv ℝ g (x, y)) (0, 1)) y
    have f2 := d_mul (d_sqrt qa e) (d_mul d_sin ha); have g2 := d_mul (d_sqrt qb e) (d_mul d_sin hb)
    --> f2 : HasDerivAt (fun x => √(q (x, y)) * (sin x * P (cos x) (cos y))) (-2 * sin x * (cos x + z * cos y) / (2 * √(q (x, y))) * (sin x * P (cos x) (cos y)) + √(q (x, y)) * (cos x * P (cos x) (cos y) + sin x * (a * -sin x))) x
    --> g2 : HasDerivAt (fun x_1 => √(q (x, x_1)) * (sin x_1 * R (cos x) (cos x_1))) (-2 * sin y * z * cos x / (2 * √(q (x, y))) * (sin y * R (cos x) (cos y)) + √(q (x, y)) * (cos y * R (cos x) (cos y) + sin y * (b * -sin y))) y
    rw [f1.unique f2, g1.unique g2]
    --> ⊢ D (x, y) - (-2 * sin x * (cos x + z * cos y) / (2 * √(q (x, y))) * (sin x * P (cos x) (cos y)) + √(q (x, y)) * (cos x * P (cos x) (cos y) + sin x * (a * -sin x))) - (-2 * sin y * z * cos x / (2 * √(q (x, y))) * (sin y * R (cos x) (cos y)) + √(q (x, y)) * (cos y * R (cos x) (cos y) + sin y * (b * -sin y))) = 0
    have q0 : 0 ≤ q (x, y) := by simp only [q, Q_eq]; /-> ⊢ 0 ≤ (cos x + z * cos y) ^ 2 + (z * sin y) ^ 2 -/ positivity
    have : √(q (x, y)) ≠ 0 := by positivity
    have h3 : √(q (x, y)) ^ 2 = Q z (cos x) (cos y) := sq_sqrt q0
    rw [← h3] at h1
    --> h1 : … = l (cos x) (cos y) * √(q (x, y)) ^ 2
    simp only [cos_sq'] at h1 h2
    --> h1 : (1 - sin x ^ 2 - 1) * P (cos x) (cos y) * (cos x + z * cos y) + (1 - sin y ^ 2 - 1) * R (cos x) (cos y) * z * cos x = l (cos x) (cos y) * √(q (x, y)) ^ 2
    --> h2 : p (cos x) (cos y) = … + (1 - sin x ^ 2 - 1) * a + cos y * R (cos x) (cos y) + (1 - sin y ^ 2 - 1) * b
    simp only [D, h2]
    --> ⊢ √(q (x, y)) * (l (cos x) (cos y) + cos x * P (cos x) (cos y) + (1 - sin x ^ 2 - 1) * a + cos y * R (cos x) (cos y) + (1 - sin y ^ 2 - 1) * b) - … - … = 0
    field_simp
    --> ⊢ √(q (x, y)) ^ 2 * … - (-(P (cos x) (cos y) * sin x ^ 2 * (cos x + cos y * z)) + √(q (x, y)) ^ 2 * (cos x * P (cos x) (cos y) + -(sin x ^ 2 * a))) - (-(cos x * R (cos x) (cos y) * sin y ^ 2 * z) + √(q (x, y)) ^ 2 * (cos y * R (cos x) (cos y) + -(sin y ^ 2 * b))) = √(q (x, y)) * 0
    linear_combination -h1
  have E := integral2_divergence_prod_of_hasFDerivAt_off_countable f g
    (fun x => fderiv ℝ f x + (D x - fderiv ℝ f x (1, 0) - fderiv ℝ g x (0, 1)) • .fst ℝ ℝ ℝ) (fderiv ℝ g)
    0 0 (2*π) (2*π) _ hs (by unfold f; fun_prop) (by unfold g; /-> ⊢ ContinuousOn (fun x => √(q x) * (sin x.2 * R (cos x.1) (cos x.2))) (uIcc 0 (2 * π) ×ˢ uIcc 0 (2 * π)) -/ fun_prop)
    (fun x e => by rw [key x e.2, zero_smul, add_zero]; exact df x e.2) (fun x e => dg x e.2)
  have r (a b c : ℝ) : a + (c - a - b) + b = c := by ring
  simp [r] at E
  --> E : IntegrableOn (fun x => D x) (uIcc (0, 0) (2 * π, 2 * π)) volume → ∫ (x : ℝ) (y : ℝ) in 0..2 * π, D (x, y) = (((∫ (x : ℝ) in 0..2 * π, g (x, 2 * π)) - ∫ (x : ℝ) in 0..2 * π, g (x, 0)) + ∫ (y : ℝ) in 0..2 * π, f (2 * π, y)) - ∫ (y : ℝ) in 0..2 * π, f (0, y)
  have E := E ((show Continuous D by unfold D; fun_prop).continuousOn.integrableOn_compact isCompact_Icc)
  --> E : ∫ (x : ℝ) (y : ℝ) in 0..2 * π, D (x, y) = (((∫ (x : ℝ) in 0..2 * π, g (x, 2 * π)) - ∫ (x : ℝ) in 0..2 * π, g (x, 0)) + ∫ (y : ℝ) in 0..2 * π, f (2 * π, y)) - ∫ (y : ℝ) in 0..2 * π, f (0, y)
  simpa [Ex, av2, av, f, g, D, q] using E

lemma d_pow32 (x : ℝ) : HasDerivAt (fun x => √x * x) (3/2 * √x) x := by
  rcases eq_or_ne x 0 with rfl | h
  --> ⊢ HasDerivAt (fun x => √x * x) (3 / 2 * √0) 0
  · refine hasDerivAt_iff_tendsto_slope.2 ((tendsto_nhdsWithin_of_tendsto_nhds
      (continuous_sqrt.tendsto' 0 _ (by simp))).congr' (eventually_nhdsWithin_of_forall fun x h => ?_))
    --> h : x ∈ {0}ᶜ  ⊢ √x = slope (fun x => √x * x) 0 x
    simp [slope_def_field, show x ≠ 0 from h]
  --> h : x ≠ 0
  · diff; /-> ⊢ 1 / (2 * √x) * x + √x * 1 = 3 / 2 * √x -/ linear_combination div_sqrt (x := x) / 2

lemma mo_deriv (i j : ℕ) (z : ℝ) : HasDerivAt (fun z => Ex z fun c d => Q z c d * (c^i * d^j))
    (Ex z fun c d => 3 * (z + c*d) * (c^i * d^j)) z := by
  refine av_deriv (G := fun z x => av fun y => √(Q z (cos x) (cos y)) * (3 * (z + cos x * cos y) * (cos x^i * cos y^j)))
    univ_mem (fun _ _ => by unfold Q; fun_prop) (fun _ _ _ => Continuous.continuousAt (by unfold Q; fun_prop)) fun z _ x => ?_
  --> x✝ : z ∈ univ;  x : ℝ
  --> ⊢ HasDerivAt (fun x_1 => av fun y => (fun x y => √(Q x_1 (cos x) (cos y)) * (fun c d => Q x_1 c d * (c ^ i * d ^ j)) (cos x) (cos y)) x y) (av fun y => √(Q z (cos x) (cos y)) * (3 * (z + cos x * cos y) * (cos x ^ i * cos y ^ j))) z
  refine av_deriv (G := fun z y => √(Q z (cos x) (cos y)) * (3 * (z + cos x * cos y) * (cos x^i * cos y^j)))
    univ_mem (fun _ _ => by unfold Q; fun_prop) (fun _ _ _ => by unfold Q; fun_prop) fun z _ y => ?_
  --> x✝¹ : z✝ ∈ univ;  y : ℝ  ⊢ HasDerivAt (fun x_1 => …) (√(Q z (cos x) (cos y)) * …) z
  have : HasDerivAt (Q · (cos x) (cos y)) (2 * (z + cos x * cos y)) z := by unfold Q; diff; /-> ⊢ 2 * z ^ 1 * 1 + 0 + (((0 * z + 2 * 1) * cos x + 2 * z * 0) * cos y + 2 * z * cos x * 0) = 2 * (z + cos x * cos y) -/ ring
  simp only [← mul_assoc (√_) (Q ..)]
  --> ⊢ HasDerivAt (fun x_1 => √(Q x_1 (cos x) (cos y)) * Q x_1 (cos x) (cos y) * (cos x ^ i * cos y ^ j)) … z
  exact d_eq (((d_pow32 _).comp z this).mul_const _) (by ring)

lemma Ex_lin (z a b e f g h i j : ℝ) {p : ℝ → ℝ → ℝ}
    (H : ∀ c d, p c d = a + b*c^2 + e*d^2 + f*c*d + g*c^3*d + h*c*d^3 + i*c^2*d^2 + j*c^4) :
    Ex z p = a * mo 0 0 z + b * mo 2 0 z + e * mo 0 2 z + f * mo 1 1 z + g * mo 3 1 z + h * mo 1 3 z +
      i * mo 2 2 z + j * mo 4 0 z := by
  simp only [mo, Ex, ← av2_mul, H, Q]
  iterate 7 rw [← av2_add]
  congr 1; ext x y; /-> x y : ℝ  ⊢ (long) -/ ring

/-- The three equations, which hold for `z ≠ 0, ±1`. -/
lemma mo_ode {z : ℝ} (hz : z ≠ 0) (h1 : 1 - z^2 ≠ 0) :
    HasDerivAt (mo 0 0 ·) ((2*(z^2+1) * mo 0 0 z + (9*z^2-3) * mo 2 0 z - 15*z^2 * mo 0 2 z) / (z*(1-z^2))) z ∧
    HasDerivAt (mo 2 0 ·) (z * (4 * mo 0 0 z + 6 * mo 2 0 z - 15 * mo 0 2 z) / (1-z^2)) z ∧
    HasDerivAt (mo 0 2 ·) (((3*z^2+1) * mo 0 0 z + 6*z^2 * mo 2 0 z - (13*z^2+2) * mo 0 2 z) / (z*(1-z^2))) z := by
  have rel {z : ℝ} (hz : z ≠ 0) (a b e f g : ℝ) := (Ex_lin z (-a*z - b*z^2 - g*z^2)
    (-3*a*z - b - 3*f*z + g*(2*z^2-4)) (5*a*z + 2*b*z^2 - 3*e*z) (a - 5*b*z + e*(z^2-3) + f*z^2 - 5*g*z)
    (4*e + f + 7*g*z) (7*b*z) (2*b + 5*e*z + 5*f*z) (5*g) fun _ _ => rfl).symm.trans
    (parts hz (fun c d => -a*z*(z*d+c) + Q z c d * (e*d + g*c))
      (fun c d => a*(2*z*d + (z^2+1)*c) + Q z c d * (b*d + f*c))
      (fun c d => a*z*(d^2-c^2) + (c^2-1)*(e*d + g*c)*(c+z*d) + (d^2-1)*(b*d + f*c)*z*c)
      (fun c d => by unfold Q; /-> hz✝ : z✝ ≠ 0;  h1 : 1 - z✝ ^ 2 ≠ 0;  a b e f g c d : ℝ  ⊢ (long) -/ exact ⟨_, _, by diff_step, by diff_step, by ring, by push_cast; ring⟩)
      (by unfold Q; fun_prop) (by unfold Q; fun_prop) (by fun_prop))
  --> rel : ∀ {z : ℝ}, z ≠ 0 → ∀ (a b e f g : ℝ), (-a * z - b * z ^ 2 - g * z ^ 2) * mo 0 0 z + (-3 * a * z - b - 3 * f * z + g * (2 * z ^ 2 - 4)) * mo 2 0 z + (5 * a * z + 2 * b * z ^ 2 - 3 * e * z) * mo 0 2 z + (a - 5 * b * z + e * (z ^ 2 - 3) + f * z ^ 2 - 5 * g * z) * mo 1 1 z + (4 * e + f + 7 * g * z) * mo 3 1 z + 7 * b * z * mo 1 3 z + (2 * b + 5 * e * z + 5 * f * z) * mo 2 2 z + 5 * g * mo 4 0 z = 0
  have red {z : ℝ} (hz : z ≠ 0) : mo 1 1 z = z * (mo 0 0 z + 3 * mo 2 0 z - 5 * mo 0 2 z) ∧
      mo 3 1 z = z * (mo 0 0 z + 2 * mo 2 0 z - 4 * mo 0 2 z) ∧
      mo 1 3 z = ((32*z^2+2) * mo 0 0 z + (81*z^2+3) * mo 2 0 z - (145*z^2+8) * mo 0 2 z) / (35*z) ∧
      mo 2 2 z = (-(z^2+1) * mo 0 0 z - (3*z^2-1) * mo 2 0 z + (5*z^2+4) * mo 0 2 z) / 5 ∧
      mo 4 0 z = (-z^2 * mo 0 0 z + (4-z^2) * mo 2 0 z + 3*z^2 * mo 0 2 z) / 5 := by
    refine ⟨?_, ?_, ?_, ?_, ?_⟩
    --> ⊢ mo 1 1 z = z * (mo 0 0 z + 3 * mo 2 0 z - 5 * mo 0 2 z)
    · linear_combination rel hz 1 0 0 0 0
    --> ⊢ mo 3 1 z = z * (mo 0 0 z + 2 * mo 2 0 z - 4 * mo 0 2 z)
    · linear_combination rel hz 3 0 1 (-1) 0 / 3
    --> ⊢ mo 1 3 z = ((32 * z ^ 2 + 2) * mo 0 0 z + (81 * z ^ 2 + 3) * mo 2 0 z - (145 * z ^ 2 + 8) * mo 0 2 z) / (35 * z)
    · linear_combination (norm := (field_simp; ring)) rel hz (81*z^2+6) (15*z) 2 (-8) 0 / (105*z^2)
    --> ⊢ mo 2 2 z = (-(z ^ 2 + 1) * mo 0 0 z - (3 * z ^ 2 - 1) * mo 2 0 z + (5 * z ^ 2 + 4) * mo 0 2 z) / 5
    · linear_combination (norm := (field_simp; ring)) rel hz (-3*z^2-3) 0 (-1) 4 0 / (15*z)
    --> ⊢ mo 4 0 z = (-z ^ 2 * mo 0 0 z + (4 - z ^ 2) * mo 2 0 z + 3 * z ^ 2 * mo 0 2 z) / 5
    · linear_combination rel hz (-6*z) 0 (-7*z) (7*z) 3 / 15
  have a := mo_deriv 0 0 z; have b := mo_deriv 0 2 z; have c := mo_deriv 2 0 z
  --> a : HasDerivAt (fun z => Ex z fun c d => Q z c d * (c ^ 0 * d ^ 0)) (Ex z fun c d => 3 * (z + c * d) * (c ^ 0 * d ^ 0)) z
  --> b : HasDerivAt (fun z => Ex z fun c d => Q z c d * (c ^ 0 * d ^ 2)) (Ex z fun c d => 3 * (z + c * d) * (c ^ 0 * d ^ 2)) z
  --> c : HasDerivAt (fun z => Ex z fun c d => Q z c d * (c ^ 2 * d ^ 0)) (Ex z fun c d => 3 * (z + c * d) * (c ^ 2 * d ^ 0)) z
  rw [Ex_lin z (3*z) 0 0 3 0 0 0 0 fun _ _ => by ring] at a
  --> a : HasDerivAt … (3 * z * mo 0 0 z + 0 * mo 2 0 z + 0 * mo 0 2 z + 3 * mo 1 1 z + 0 * mo 3 1 z + 0 * mo 1 3 z + 0 * mo 2 2 z + 0 * mo 4 0 z) z
  rw [Ex_lin z 0 0 (3*z) 0 0 3 0 0 fun _ _ => by ring] at b
  --> b : HasDerivAt … (0 * mo 0 0 z + 0 * mo 2 0 z + 3 * z * mo 0 2 z + 0 * mo 1 1 z + 0 * mo 3 1 z + 3 * mo 1 3 z + 0 * mo 2 2 z + 0 * mo 4 0 z) z
  rw [Ex_lin z 0 (3*z) 0 0 3 0 0 0 fun _ _ => by ring] at c
  --> c : HasDerivAt … (0 * mo 0 0 z + 3 * z * mo 2 0 z + 0 * mo 0 2 z + 0 * mo 1 1 z + 3 * mo 3 1 z + 0 * mo 1 3 z + 0 * mo 2 2 z + 0 * mo 4 0 z) z
  generalize hA : (fun z => Ex z _) = A at a
  --> A : ℝ → ℝ;  hA : (fun z => Ex z fun c d => Q z c d * (c ^ 0 * d ^ 0)) = A;  a : HasDerivAt A … z
  generalize hB : (fun z => Ex z _) = B at b
  --> B : ℝ → ℝ;  hB : (fun z => Ex z fun c d => Q z c d * (c ^ 0 * d ^ 2)) = B;  b : HasDerivAt B … z
  generalize hC : (fun z => Ex z _) = C at c
  --> C : ℝ → ℝ;  hC : (fun z => Ex z fun c d => Q z c d * (c ^ 2 * d ^ 0)) = C;  c : HasDerivAt C … z
  have eA (z) := (congrFun hA z).symm.trans (Ex_lin z (z^2) 1 0 (2*z) 0 0 0 0 fun _ _ => by unfold Q; ring)
  --> eA : ∀ (z : ℝ), A z = z ^ 2 * mo 0 0 z + 1 * mo 2 0 z + 0 * mo 0 2 z + 2 * z * mo 1 1 z + 0 * mo 3 1 z + 0 * mo 1 3 z + 0 * mo 2 2 z + 0 * mo 4 0 z
  have eB (z) := (congrFun hB z).symm.trans (Ex_lin z 0 0 (z^2) 0 0 (2*z) 1 0 fun _ _ => by unfold Q; ring)
  --> eB : ∀ (z : ℝ), B z = 0 * mo 0 0 z + 0 * mo 2 0 z + z ^ 2 * mo 0 2 z + 0 * mo 1 1 z + 0 * mo 3 1 z + 2 * z * mo 1 3 z + 1 * mo 2 2 z + 0 * mo 4 0 z
  have eC (z) := (congrFun hC z).symm.trans (Ex_lin z 0 (z^2) 0 0 (2*z) 0 0 1 fun _ _ => by unfold Q; ring)
  --> eC : ∀ (z : ℝ), C z = 0 * mo 0 0 z + z ^ 2 * mo 2 0 z + 0 * mo 0 2 z + 0 * mo 1 1 z + 2 * z * mo 3 1 z + 0 * mo 1 3 z + 0 * mo 2 2 z + 1 * mo 4 0 z
  have ev : ∀ᶠ z in 𝓝 z, z ≠ 0 ∧ 1 - z^2 ≠ 0 :=
    (eventually_ne_nhds hz).and (ContinuousAt.eventually_ne (by fun_prop) h1)
  refine ⟨.congr_of_eventuallyEq (f := fun z => (-(21*z^4+37*z^2-16) * A z + 35*z^2*(6*z^2+1) * B z -
      10*(15*z^4-3*z^2+2) * C z) / (9*z^2*(1-z^2)^2)) ?_ (ev.mono fun z ⟨hz, h1⟩ => ?_),
    .congr_of_eventuallyEq (f := fun z => (-(43*z^2-1) * A z + 245*z^2 * B z -
      10*(15*z^2-1) * C z) / (9*(1-z^2)^2)) ?_ (ev.mono fun z ⟨hz, h1⟩ => ?_),
    .congr_of_eventuallyEq (f := fun z => (-(33*z^4+13*z^2-4) * A z + 35*z^2*(6*z^2+1) * B z -
      5*(27*z^4+1) * C z) / (9*z^2*(1-z^2)^2)) ?_ (ev.mono fun z ⟨hz, h1⟩ => ?_)⟩
  --> ⊢ HasDerivAt (fun z => (-(21 * z ^ 4 + 37 * z ^ 2 - 16) * A z + 35 * z ^ 2 * (6 * z ^ 2 + 1) * B z - 10 * (15 * z ^ 4 - 3 * z ^ 2 + 2) * C z) / (9 * z ^ 2 * (1 - z ^ 2) ^ 2)) … z
  all_goals (try diff); simp only [eA, eB, eC, red hz]; field_simp; ring

lemma mo_inv (i j : ℕ) : ∃ f : ℝ → ℝ, Continuous f ∧ (∀ t > 0, f t = t * mo i j t⁻¹) ∧ (i = 0 → j = 0 → f 0 = 1) := by
  refine ⟨fun t => av2 fun x y => √(Q 1 (t * cos x) (cos y)) * (cos x^i * cos y^j),
    by unfold av2 Q; fun_prop, fun t ht => ?_, by rintro rfl rfl; /-> ⊢ (fun t => av2 fun x y => √(Q 1 (t * cos x) (cos y)) * (cos x ^ 0 * cos y ^ 0)) 0 = 1 -/ simp [Q]⟩
  --> t : ℝ;  ht : t > 0
  --> ⊢ (fun t => av2 fun x y => √(Q 1 (t * cos x) (cos y)) * (cos x ^ i * cos y ^ j)) t = t * mo i j t⁻¹
  have (c d : ℝ) : Q 1 (t*c) d = t^2 * Q t⁻¹ c d := by unfold Q; /-> ⊢ 1 ^ 2 + (t * c) ^ 2 + 2 * 1 * (t * c) * d = t ^ 2 * (t⁻¹ ^ 2 + c ^ 2 + 2 * t⁻¹ * c * d) -/ field_simp
  simp only [mo, Ex, ← av2_mul, this, sqrt_mul (sq_nonneg t), sqrt_sq ht.le, mul_assoc]

end Kitaev
end

/-! ## Complete elliptic integrals, Landen's transformation and the AGM -/
noncomputable section
namespace Kitaev
open Real Set Filter Topology

lemma const_on {f : ℝ → ℝ} (h : ∀ t ∈ Ioo (0:ℝ) 1, HasDerivAt f 0 t) : ∃ c, ∀ t ∈ Ioo (0:ℝ) 1, f t = c :=
  isOpen_Ioo.exists_is_const_of_deriv_eq_zero isPreconnected_Ioo
    (fun t ht => (h t ht).differentiableAt.differentiableWithinAt) fun t ht => (h t ht).deriv

lemma eq_at {f g : ℝ → ℝ} (h : ∀ t ∈ Ioo (0:ℝ) 1, f t = g t) (x : ℝ) (hx : x ∈ Icc (0:ℝ) 1 := by simp)
    (hf : ContinuousAt f x := by fun_prop (disch := simp)) (hg : ContinuousAt g x := by fun_prop (disch := simp)) :
    f x = g x := by
  rw [← closure_Ioo zero_ne_one, mem_closure_iff_frequently] at hx
  --> hx : ∃ᶠ (x : ℝ) in 𝓝 x, x ∈ Ioo 0 1
  exact tendsto_nhds_unique_of_frequently_eq hf hg (hx.mono h)

lemma residue {f : ℝ → ℝ} (g : ℝ → ℝ) (hf : ContinuousAt f 0) (hg : ContinuousAt g 0)
    (h : ∀ t ∈ Ioo (0:ℝ) 1, HasDerivAt f (g t / t) t) : g 0 = 0 := by
  have T {f : ℝ → ℝ} (h : ContinuousAt f 0) : Tendsto f (𝓝[>] 0) (𝓝 (f 0)) := h.continuousWithinAt
  have := HasDerivAt.lhopital_zero_right_on_Ioo (f := fun t => t * f t) (g := fun t => t)
    (f' := fun t => f t + g t) (l := 𝓝 (f 0 + g 0)) zero_lt_one
    (fun t ht => d_eq (d_mul d_id (h t ht)) (by have := ht.1; field_simp)) (fun t _ => d_id) (by simp)
    (by simpa using T (f := fun t => t * f t) (by fun_prop)) (T continuousAt_id) (by simpa using (T hf).add (T hg))
  --> this : Tendsto (fun x => x * f x / x) (𝓝[>] 0) (𝓝 (f 0 + g 0))
  simpa using tendsto_nhds_unique_of_eventuallyEq this (T hf)
    (eventually_nhdsWithin_of_forall fun t (ht : 0 < t) => by field_simp)

/-- `2/π` times the complete elliptic integral `K`. -/
def K (m : ℝ) : ℝ := av fun x => 1 / √(1 - m * sin x^2)
/-- `2/π` times `E - (1 - m) K`. -/
def P (m : ℝ) : ℝ := av fun x => m * cos x^2 / √(1 - m * sin x^2)
@[simp] lemma K_zero : K 0 = 1 := by simp [K]
@[simp] lemma P_zero : P 0 = 0 := by simp [P]

lemma del_pos {m : ℝ} (h : m < 1) (x : ℝ) : 0 < 1 - m * sin x^2 := by
  rcases le_total m 0 with k | k <;> nlinarith [sin_sq_le_one x, sq_nonneg (sin x)]
lemma del_ne {m : ℝ} (h : m < 1) (x : ℝ) : √(1 - m * sin x^2) ≠ 0 := (sqrt_pos.2 (del_pos h x)).ne'

lemma KP_deriv {m : ℝ} (h : m < 1) : (∃ k, HasDerivAt K k m ∧ 2*m*(1-m) * k = P m) ∧ HasDerivAt P (K m / 2) m := by
  have n := del_ne h
  --> n : ∀ (x : ℝ), √(1 - m * sin x ^ 2) ≠ 0
  have ex := av_exact (f := fun x => sin x * cos x / √(1 - m * sin x^2))
    (g := fun x => (cos x^2 - sin x^2) / √(1 - m * sin x^2) + m * sin x^2 * cos x^2 / √(1 - m * sin x^2)^3)
    (fun x => by have := del_pos h x; diff; field_simp; ring) (by fun_prop (disch := simp [n])) (by simp)
  --> ex : (av fun x => (cos x ^ 2 - sin x ^ 2) / √(1 - m * sin x ^ 2) + m * sin x ^ 2 * cos x ^ 2 / √(1 - m * sin x ^ 2) ^ 3) = 0
  constructor
  --> ⊢ ∃ k, HasDerivAt K k m ∧ 2 * m * (1 - m) * k = P m
  · refine ⟨_, av_deriv (G := fun m x => sin x^2 / 2 / √(1 - m * sin x^2)^3) (Iio_mem_nhds h)
      (fun m h => by fun_prop (disch := simp [del_ne h])) (fun m h x => by fun_prop (disch := simp [del_ne h]))
      (fun m h x => by have := del_pos h x; diff; field_simp; ring), ?_⟩
    --> ⊢ (2 * m * (1 - m) * av fun x => sin x ^ 2 / 2 / √(1 - m * sin x ^ 2) ^ 3) = P m
    rw [← add_zero (_ * _), ← mul_zero m, ← ex, ← av_mul, ← av_mul,
      ← av_add (by fun_prop (disch := simp [n])) (by fun_prop (disch := simp [n])), P]
    --> ⊢ (av fun x => 2 * m * (1 - m) * (sin x ^ 2 / 2 / √(1 - m * sin x ^ 2) ^ 3) + m * ((cos x ^ 2 - sin x ^ 2) / √(1 - m * sin x ^ 2) + m * sin x ^ 2 * cos x ^ 2 / √(1 - m * sin x ^ 2) ^ 3)) = av fun x => m * cos x ^ 2 / √(1 - m * sin x ^ 2)
    congr 1; ext x
    --> x : ℝ
    --> ⊢ 2 * m * (1 - m) * (sin x ^ 2 / 2 / √(1 - m * sin x ^ 2) ^ 3) + m * ((cos x ^ 2 - sin x ^ 2) / √(1 - m * sin x ^ 2) + m * sin x ^ 2 * cos x ^ 2 / √(1 - m * sin x ^ 2) ^ 3) = m * cos x ^ 2 / √(1 - m * sin x ^ 2)
    have := n x; have e := sq_sqrt (del_pos h x).le
    --> this : √(1 - m * sin x ^ 2) ≠ 0;  e : √(1 - m * sin x ^ 2) ^ 2 = 1 - m * sin x ^ 2
    generalize √(1 - m * sin x^2) = D at *
    --> D : ℝ;  this : D ≠ 0;  e : D ^ 2 = 1 - m * sin x ^ 2
    --> ⊢ 2 * m * (1 - m) * (sin x ^ 2 / 2 / D ^ 3) + m * ((cos x ^ 2 - sin x ^ 2) / D + m * sin x ^ 2 * cos x ^ 2 / D ^ 3) = m * cos x ^ 2 / D
    field_simp; rw [e, cos_sq']; /-> ⊢ m * ((1 - m) * sin x ^ 2 + ((1 - m * sin x ^ 2) * (1 - sin x ^ 2 - sin x ^ 2) + m * sin x ^ 2 * (1 - sin x ^ 2))) = m * (1 - m * sin x ^ 2) * (1 - sin x ^ 2) -/ ring
  --> ⊢ HasDerivAt P (K m / 2) m
  · refine d_eq (av_deriv (G := fun m x => cos x^2 / √(1 - m * sin x^2) + m * sin x^2 * cos x^2 / 2 / √(1 - m * sin x^2)^3)
      (Iio_mem_nhds h) (fun m h => by fun_prop (disch := simp [del_ne h])) (fun m h x => by fun_prop (disch := simp [del_ne h]))
      (fun m h x => by have := del_pos h x; diff; field_simp; ring)) ?_
    --> ⊢ (av fun x => cos x ^ 2 / √(1 - m * sin x ^ 2) + m * sin x ^ 2 * cos x ^ 2 / 2 / √(1 - m * sin x ^ 2) ^ 3) = K m / 2
    rw [← add_zero (K m), ← ex, K, ← av_add (by fun_prop (disch := simp [n])) (by fun_prop (disch := simp [n])),
      div_eq_inv_mul (av _), ← av_mul]
    --> ⊢ … = av fun x => 2⁻¹ * (1 / √(1 - m * sin x ^ 2) + ((cos x ^ 2 - sin x ^ 2) / √(1 - m * sin x ^ 2) + m * sin x ^ 2 * cos x ^ 2 / √(1 - m * sin x ^ 2) ^ 3))
    congr 1; ext x; rw [cos_sq']; /-> x : ℝ  ⊢ (1 - sin x ^ 2) / √(1 - m * sin x ^ 2) + m * sin x ^ 2 * (1 - sin x ^ 2) / 2 / √(1 - m * sin x ^ 2) ^ 3 = 2⁻¹ * (1 / √(1 - m * sin x ^ 2) + ((1 - sin x ^ 2 - sin x ^ 2) / √(1 - m * sin x ^ 2) + m * sin x ^ 2 * (1 - sin x ^ 2) / √(1 - m * sin x ^ 2) ^ 3)) -/ ring

lemma K_cont {m : ℝ} (h : m < 1) : ContinuousAt K m := (KP_deriv h).1.choose_spec.1.continuousAt
lemma P_cont {m : ℝ} (h : m < 1) : ContinuousAt P m := (KP_deriv h).2.continuousAt
lemma d_K {f : ℝ → ℝ} {a x : ℝ} (d : HasDerivAt f a x) (h0 : 0 < f x) (h : f x < 1) :
    HasDerivAt (fun x => K (f x)) (P (f x) / (2 * f x * (1 - f x)) * a) x := by
  obtain ⟨k, a, b⟩ := (KP_deriv h).1
  --> d : HasDerivAt f a✝ x;  k : ℝ;  a : HasDerivAt K k (f x);  b : 2 * f x * (1 - f x) * k = P (f x)
  --> ⊢ HasDerivAt (fun x => K (f x)) (P (f x) / (2 * f x * (1 - f x)) * a✝) x
  have := sub_pos.2 h
  --> this : 0 < 1 - f x
  exact d_eq (a.comp x d) (by rw [← b]; /-> ⊢ k * a✝ = 2 * f x * (1 - f x) * k / (2 * f x * (1 - f x)) * a✝ -/ field_simp)
lemma d_P {f : ℝ → ℝ} {a x : ℝ} (d : HasDerivAt f a x) (h : f x < 1) :
    HasDerivAt (fun x => P (f x)) (K (f x) / 2 * a) x := (KP_deriv h).2.comp x d

lemma KP_bounds {m : ℝ} (h0 : 0 ≤ m) (h : m < 1) : 1 ≤ K m ∧ K m ≤ 1 / √(1 - m) ∧ 0 ≤ P m ∧ P m ≤ m * K m := by
  have n := del_ne h
  --> n : ∀ (x : ℝ), √(1 - m * sin x ^ 2) ≠ 0
  refine ⟨(av_const 1).ge.trans (av_mono (fun x => ?_) ?_ ?_), (av_mono (fun x => ?_) ?_ ?_).trans (av_const _).le,
    (av_const 0).ge.trans (av_mono (fun x => ?_) ?_ ?_), (av_mono (fun x => ?_) ?_ ?_).trans (av_mul _).le⟩
  any_goals fun_prop (disch := simp [n])
  --> x : ℝ  ⊢ 1 ≤ 1 / √(1 - m * sin x ^ 2)
  all_goals have := del_pos h x
  --> this : 0 < 1 - m * sin x ^ 2
  · rw [one_le_div (by positivity), sqrt_le_one]; /-> ⊢ 1 - m * sin x ^ 2 ≤ 1 -/ nlinarith [sq_nonneg (sin x)]
  --> this : 0 < 1 - m * sin x ^ 2  ⊢ 1 / √(1 - m * sin x ^ 2) ≤ 1 / √(1 - m)
  · have := sub_pos.2 h
    --> this : 0 < 1 - m
    gcongr; /-> ⊢ m * sin x ^ 2 ≤ m -/ nlinarith [sin_sq_le_one x]
  --> this : 0 < 1 - m * sin x ^ 2  ⊢ 0 ≤ m * cos x ^ 2 / √(1 - m * sin x ^ 2)
  · positivity
  --> this : 0 < 1 - m * sin x ^ 2  ⊢ m * cos x ^ 2 / √(1 - m * sin x ^ 2) ≤ m * (1 / √(1 - m * sin x ^ 2))
  · rw [mul_div_assoc]; gcongr; /-> ⊢ cos x ^ 2 ≤ 1 -/ exact cos_sq_le_one x

lemma P_pos {m : ℝ} (h0 : 0 < m) (h : m < 1) : 0 < P m := by
  obtain ⟨c, hc, e⟩ := exists_hasDerivAt_eq_slope P (K · / 2) h0
    (fun x hx => (P_cont (hx.2.trans_lt h)).continuousWithinAt) fun x hx => (KP_deriv (hx.2.trans h)).2
  --> c : ℝ;  hc : c ∈ Ioo 0 m;  e : K c / 2 = (P m - P 0) / (m - 0)
  have := (KP_bounds hc.1.le (hc.2.trans h)).1
  --> this : 1 ≤ K c
  simp at e; field_simp at e; /-> e : K c * m = 2 * P m -/ nlinarith

lemma landen {k : ℝ} (hk : k ∈ Ioo (0:ℝ) 1) : K (4*k/(1+k)^2) = (1+k) * K (k^2) ∧
    P (4*k/(1+k)^2) = 2 * (P (k^2) + k*(1-k) * K (k^2)) / (1+k) := by
  let A := fun k : ℝ => K (k^2); let B := fun k : ℝ => P (k^2)
  let C := fun k : ℝ => K (4*k/(1+k)^2); let D := fun k : ℝ => P (4*k/(1+k)^2)
  have cA : ContinuousAt A 0 := (K_cont (by simp)).comp (by fun_prop)
  have cB : ContinuousAt B 0 := (P_cont (by simp)).comp (by fun_prop)
  have cC : ContinuousAt C 0 := (K_cont (by simp)).comp (by fun_prop (disch := simp))
  have cD : ContinuousAt D 0 := (P_cont (by simp)).comp (by fun_prop (disch := simp))
  have d : ∀ k ∈ Ioo (0:ℝ) 1, 0 < k ∧ 0 < 1 - k ∧ 0 < A k ∧ HasDerivAt A (B k / (k*(1-k)*(1+k))) k ∧ HasDerivAt B (k * A k) k ∧
      HasDerivAt C (D k * (1+k) / (2*k*(1-k))) k ∧ HasDerivAt D (2 * C k * (1-k) / (1+k)^3) k := by
    rintro k ⟨h0, h1⟩
    --> hk : k✝ ∈ Ioo 0 1;  h0 : 0 < k;  h1 : k < 1
    have h2 := sub_pos.2 h1
    --> h2 : 0 < 1 - k
    have a : HasDerivAt (fun k : ℝ => k^2) (2*k) k := by diff; /-> ⊢ 2 * k ^ 1 * 1 = 2 * k -/ ring
    have b : HasDerivAt (fun k : ℝ => 4*k/(1+k)^2) (4*(1-k)/(1+k)^3) k := by diff; field_simp; /-> ⊢ (0 * k + 4) * (1 + k) - k * 4 * 2 * (0 + 1) = 4 * (1 - k) -/ ring
    have a1 : k^2 < 1 := by nlinarith
    have e : 1 - 4*k/(1+k)^2 = (1-k)^2/(1+k)^2 := by field_simp; /-> ⊢ (1 + k) ^ 2 - 4 * k = (1 - k) ^ 2 -/ ring
    have b1 : 4*k/(1+k)^2 < 1 := by rw [← sub_pos, e]; /-> ⊢ 0 < (1 - k) ^ 2 / (1 + k) ^ 2 -/ positivity
    refine ⟨h0, h2, one_pos.trans_le (KP_bounds (sq_nonneg k) a1).1, d_eq (d_K a (by positivity) a1) ?_, d_eq (d_P a a1) ?_,
      d_eq (d_K b (by positivity) b1) ?_, d_eq (d_P b b1) ?_⟩ <;>
    simp only [A, B, C, D, e, show 1 - k^2 = (1-k)*(1+k) by ring] <;> field_simp
    --> ⊢ 4 * K (4 * k / (1 + k) ^ 2) = K (4 * k / (1 + k) ^ 2) * 2 ^ 2
    ring
  have z : A 0 = 1 ∧ B 0 = 0 ∧ C 0 = 1 ∧ D 0 = 0 := by simp [A, B, C, D]
  show C k = (1+k) * A k ∧ D k = 2 * (B k + k*(1-k) * A k) / (1+k)
  clear_value A B C D
  obtain ⟨c, hc⟩ := const_on (f := fun k => (1+k) * A k * D k - 2 * C k * (B k + k*(1-k) * A k) / (1+k))
    fun k hk => by obtain ⟨_, _, _, _, _, _, _⟩ := d k hk; diff; field_simp; ring
  --> c : ℝ;  hc : ∀ t ∈ Ioo 0 1, (1 + t) * A t * D t - 2 * C t * (B t + t * (1 - t) * A t) / (1 + t) = c
  obtain rfl : 0 = c := by simpa [z] using eq_at hc 0
  have eD (k) (hk : k ∈ Ioo (0:ℝ) 1) : D k = 2 * C k * (B k + k*(1-k) * A k) / (1+k)^2 / A k := by
    obtain ⟨_, _, _, _⟩ := d k hk
    --> left✝² : 0 < k;  left✝¹ : 0 < 1 - k;  left✝ : 0 < A k
    --> right✝ : HasDerivAt A (B k / (k * (1 - k) * (1 + k))) k ∧ HasDerivAt B (k * A k) k ∧ HasDerivAt C (D k * (1 + k) / (2 * k * (1 - k))) k ∧ HasDerivAt D (2 * C k * (1 - k) / (1 + k) ^ 3) k
    have := hc k hk; field_simp at this ⊢; /-> this : (1 + k) ^ 2 * A k * D k - 2 * C k * (B k + k * A k * (1 - k)) = (1 + k) * 0  ⊢ (1 + k) ^ 2 * A k * D k = 2 * C k * (B k + k * A k * (1 - k)) -/ linarith
  obtain ⟨c, hc⟩ := const_on (f := fun k => C k / ((1+k) * A k))
    fun k hk => by obtain ⟨_, _, _, _, _, _, _⟩ := d k hk; diff; rw [eD k hk]; field_simp; /-> hk✝ : k✝ ∈ Ioo 0 1;  left✝⁵ : 0 < k;  left✝⁴ : 0 < 1 - k;  left✝³ : 0 < A k;  left✝² : HasDerivAt A (B k / (k * (1 - k) * (1 + k))) k;  left✝¹ : HasDerivAt B (k * A k) k;  left✝ : HasDerivAt C (D k * (1 + k) / (2 * k * (1 - k))) k;  right✝ : HasDerivAt D (2 * C k * (1 - k) / (1 + k) ^ 3) k  ⊢ C k * (B k + k * (1 - k) * A k - (k * (1 - k) * A k * (0 + 1) + B k)) = k * (1 - k) * A k ^ 2 * (1 + k) ^ 2 * 0 -/ ring
  --> hc : ∀ t ∈ Ioo 0 1, C t / ((1 + t) * A t) = c
  obtain rfl : 1 = c := by simpa [z] using eq_at hc 0 (hf := by fun_prop (disch := simp [z]))
  obtain ⟨_, _, _, _⟩ := d k hk
  --> left✝² : 0 < k;  left✝¹ : 0 < 1 - k;  left✝ : 0 < A k
  --> right✝ : HasDerivAt A (B k / (k * (1 - k) * (1 + k))) k ∧ HasDerivAt B (k * A k) k ∧ HasDerivAt C (D k * (1 + k) / (2 * k * (1 - k))) k ∧ HasDerivAt D (2 * C k * (1 - k) / (1 + k) ^ 3) k
  have := eq_of_div_eq_one (hc k hk)
  --> this : C k = (1 + k) * A k
  exact ⟨this, by rw [eD k hk, this]; /-> ⊢ 2 * ((1 + k) * A k) * (B k + k * (1 - k) * A k) / (1 + k) ^ 2 / A k = 2 * (B k + k * (1 - k) * A k) / (1 + k) -/ field_simp⟩

/-- The arithmetic-geometric mean. -/
def M (a b : ℝ) : ℝ := a / K (1 - b^2/a^2)
/-- `a² E / K`. -/
def R (a b : ℝ) : ℝ := a^2 * P (1 - b^2/a^2) / K (1 - b^2/a^2) + b^2

lemma agm_bounds {a b : ℝ} (hb : 0 < b) (h : b ≤ a) : b ≤ M a b ∧ M a b ≤ a ∧ b * b ≤ R a b ∧ R a b ≤ a * a := by
  have ha := hb.trans_le h
  --> ha : 0 < a
  obtain ⟨h1, h2, h3, h4⟩ := KP_bounds (m := 1 - b^2/a^2)
    (by rw [sub_nonneg, div_le_one (by positivity)]; gcongr) (sub_lt_self _ (by positivity))
  --> h1 : 1 ≤ K (1 - b ^ 2 / a ^ 2);  h2 : K (1 - b ^ 2 / a ^ 2) ≤ 1 / √(1 - (1 - b ^ 2 / a ^ 2))
  --> h3 : 0 ≤ P (1 - b ^ 2 / a ^ 2)
  --> h4 : P (1 - b ^ 2 / a ^ 2) ≤ (1 - b ^ 2 / a ^ 2) * K (1 - b ^ 2 / a ^ 2)
  rw [sub_sub_cancel, show √(b^2/a^2) = b / a by rw [← div_pow, sqrt_sq (by positivity)]] at h2
  --> h2 : K (1 - b ^ 2 / a ^ 2) ≤ 1 / (b / a)
  unfold M R
  --> ⊢ b ≤ a / K (1 - b ^ 2 / a ^ 2) ∧ a / K (1 - b ^ 2 / a ^ 2) ≤ a ∧ b * b ≤ a ^ 2 * P (1 - b ^ 2 / a ^ 2) / K (1 - b ^ 2 / a ^ 2) + b ^ 2 ∧ a ^ 2 * P (1 - b ^ 2 / a ^ 2) / K (1 - b ^ 2 / a ^ 2) + b ^ 2 ≤ a * a
  generalize K _ = k at *; generalize P _ = p at *
  --> k : ℝ;  h1 : 1 ≤ k;  h2 : k ≤ 1 / (b / a);  p : ℝ;  h3 : 0 ≤ p;  h4 : p ≤ (1 - b ^ 2 / a ^ 2) * k
  --> ⊢ b ≤ a / k ∧ a / k ≤ a ∧ b * b ≤ a ^ 2 * p / k + b ^ 2 ∧ a ^ 2 * p / k + b ^ 2 ≤ a * a
  have : 0 < k := by linarith
  field_simp at h2 h4 ⊢
  --> h2 : k * b ≤ a;  h4 : a ^ 2 * p ≤ k * (a ^ 2 - b ^ 2)
  --> ⊢ k * b ≤ a ∧ 1 ≤ k ∧ k * b ^ 2 ≤ a ^ 2 * p + k * b ^ 2 ∧ a ^ 2 * p + k * b ^ 2 ≤ k * a ^ 2
  exact ⟨by linarith, h1, by nlinarith, by linarith⟩

lemma agm_step {a b : ℝ} (hb : 0 < b) (h : b ≤ a) :
    M a b = M ((a+b)/2) √(a*b) ∧ R a b = 2 * R ((a+b)/2) √(a*b) - a*b := by
  have ha := hb.trans_le h
  --> ha : 0 < a
  rcases h.eq_or_lt with rfl | h
  --> h : b ≤ b;  ha : 0 < b
  --> ⊢ M b b = M ((b + b) / 2) √(b * b) ∧ R b b = 2 * R ((b + b) / 2) √(b * b) - b * b
  · simp [M, R, sqrt_mul_self hb.le, hb.ne']; /-> ⊢ b ^ 2 = 2 * b ^ 2 - b * b -/ ring
  --> h : b < a
  have := sub_pos.2 h
  --> this : 0 < a - b
  have hk : (a-b)/(a+b) ∈ Ioo (0:ℝ) 1 := ⟨by positivity, by rw [div_lt_one] <;> linarith⟩
  obtain ⟨h1, h2⟩ := landen hk
  --> h1 : K (4 * ((a - b) / (a + b)) / (1 + (a - b) / (a + b)) ^ 2) = (1 + (a - b) / (a + b)) * K (((a - b) / (a + b)) ^ 2)
  --> h2 : P (4 * ((a - b) / (a + b)) / (1 + (a - b) / (a + b)) ^ 2) = 2 * (P (((a - b) / (a + b)) ^ 2) + (a - b) / (a + b) * (1 - (a - b) / (a + b)) * K (((a - b) / (a + b)) ^ 2)) / (1 + (a - b) / (a + b))
  have h3 := one_pos.trans_le (KP_bounds (sq_nonneg _) (pow_lt_one₀ hk.1.le hk.2 two_ne_zero)).1
  --> h3 : 0 < K (((a - b) / (a + b)) ^ 2)
  have e1 : 1 - b^2/a^2 = 4 * ((a-b)/(a+b)) / (1 + (a-b)/(a+b))^2 := by field_simp; /-> ⊢ (a ^ 2 - b ^ 2) * (a + b + (a - b)) ^ 2 = a ^ 2 * 4 * (a - b) * (a + b) -/ ring
  have e2 : 1 - a*b/((a+b)/2)^2 = ((a-b)/(a+b))^2 := by field_simp; /-> ⊢ (a + b) ^ 2 - a * b * 2 ^ 2 = (a - b) ^ 2 -/ ring
  simp only [M, R, sq_sqrt (mul_pos ha hb).le, e1, e2, h1, h2]
  --> ⊢ a / ((1 + (a - b) / (a + b)) * K (((a - b) / (a + b)) ^ 2)) = (a + b) / 2 / K (((a - b) / (a + b)) ^ 2) ∧ a ^ 2 * (2 * (P (((a - b) / (a + b)) ^ 2) + (a - b) / (a + b) * (1 - (a - b) / (a + b)) * K (((a - b) / (a + b)) ^ 2)) / (1 + (a - b) / (a + b))) / ((1 + (a - b) / (a + b)) * K (((a - b) / (a + b)) ^ 2)) + b ^ 2 = 2 * (((a + b) / 2) ^ 2 * P (((a - b) / (a + b)) ^ 2) / K (((a - b) / (a + b)) ^ 2) + a * b) - a * b
  generalize K (_^2) = k at *; generalize P (_^2) = p at *
  --> k : ℝ;  h1 : K (4 * ((a - b) / (a + b)) / (1 + (a - b) / (a + b)) ^ 2) = (1 + (a - b) / (a + b)) * k
  --> h3 : 0 < k;  p : ℝ;  h2 : … = 2 * (p + … * k) / (1 + (a - b) / (a + b))
  --> ⊢ a / ((1 + (a - b) / (a + b)) * k) = (a + b) / 2 / k ∧ a ^ 2 * (2 * (p + … * k) / (1 + (a - b) / (a + b))) / ((1 + (a - b) / (a + b)) * k) + b ^ 2 = 2 * (((a + b) / 2) ^ 2 * p / k + a * b) - a * b
  constructor <;> field_simp <;> ring

end Kitaev
end

/-! ## The energy in closed form -/
noncomputable section
namespace Kitaev
open Real Set Filter Topology

def sg (t : ℝ) : ℝ := √(1 - t^2)
def KK (e t : ℝ) : ℝ := K ((1 - e * sg t) / 2)
def PP (e t : ℝ) : ℝ := e * P ((1 - e * sg t) / 2)
@[fun_prop] lemma sg_cont : Continuous sg := by unfold sg; fun_prop
@[simp] lemma sg_zero : sg 0 = 1 := by simp [sg]
@[simp] lemma sg_one : sg 1 = 0 := by simp [sg]
@[simp] lemma KK_zero : KK 1 0 = 1 := by simp [KK]
@[simp] lemma PP_zero : PP 1 0 = 0 := by simp [PP]
lemma KK_cont (e t : ℝ) (h : (1 - e * sg t) / 2 < 1 := by norm_num) : ContinuousAt (KK e) t ∧ ContinuousAt (PP e) t :=
  have c : ContinuousAt (fun t => (1 - e * sg t) / 2) t := by fun_prop
  ⟨(K_cont h).comp_of_eq c rfl, ((P_cont h).comp_of_eq c rfl).const_mul e⟩

lemma sg_facts {t : ℝ} (h : t ∈ Ioo (0:ℝ) 1) : 0 < t ∧ 0 < sg t ∧ 1 - t^2 = sg t^2 ∧ HasDerivAt sg (-t / sg t) t := by
  have : 0 < 1 - t^2 := by nlinarith [h.1, h.2]
  exact ⟨h.1, sqrt_pos.2 this, (sq_sqrt this.le).symm, by unfold sg; diff; /-> ⊢ (0 - 2 * t ^ 1 * 1) / (2 * √(1 - t ^ 2)) = -t / √(1 - t ^ 2) -/ ring⟩

lemma KK_deriv {e t : ℝ} (he : e = 1 ∨ e = -1) (h : t ∈ Ioo (0:ℝ) 1) :
    HasDerivAt (KK e) (PP e t / (t * sg t)) t ∧ HasDerivAt (PP e) (t * KK e t / (4 * sg t)) t := by
  obtain ⟨h0, h1, h2, h3⟩ := sg_facts h
  --> h0 : 0 < t;  h1 : 0 < sg t;  h2 : 1 - t ^ 2 = sg t ^ 2;  h3 : HasDerivAt sg (-t / sg t) t
  have : sg t < 1 := by nlinarith
  have d : HasDerivAt (fun t => (1 - e * sg t) / 2) (e * t / sg t / 2) t := by diff; /-> ⊢ (0 - (0 * sg t + e * (-t / sg t))) / 2 = e * t / sg t / 2 -/ ring
  have l : (1 - e * sg t) / 2 < 1 := by rcases he with rfl | rfl <;> linarith
  have q : 2 * ((1 - e * sg t) / 2) * (1 - (1 - e * sg t) / 2) = t^2 / 2 := by rcases he with rfl | rfl <;> linarith
  refine ⟨d_eq (d_K d (by rcases he with rfl | rfl <;> linarith) l) ?_, d_eq ((d_P d l).const_mul e) ?_⟩
  --> ⊢ P ((1 - e * sg t) / 2) / (2 * ((1 - e * sg t) / 2) * (1 - (1 - e * sg t) / 2)) * (e * t / sg t / 2) = PP e t / (t * sg t)
  · simp only [q, PP]; /-> ⊢ P ((1 - e * sg t) / 2) / (t ^ 2 / 2) * (e * t / sg t / 2) = e * P ((1 - e * sg t) / 2) / (t * sg t) -/ field_simp
  --> ⊢ e * (K ((1 - e * sg t) / 2) / 2 * (e * t / sg t / 2)) = t * KK e t / (4 * sg t)
  · unfold KK; /-> ⊢ e * (K ((1 - e * sg t) / 2) / 2 * (e * t / sg t / 2)) = t * K ((1 - e * sg t) / 2) / (4 * sg t) -/ rcases he with rfl | rfl <;> ring

lemma KP_half : 0 < K 2⁻¹ ∧ 0 < P 2⁻¹ :=
  ⟨one_pos.trans_le (KP_bounds (by norm_num) (by norm_num)).1, P_pos (by norm_num) (by norm_num)⟩

/-- The solutions of the symmetric square of Legendre's equation that are mild at 0. -/
lemma sym_square {U V Z : ℝ → ℝ} (d : ∀ t ∈ Ioo (0:ℝ) 1, HasDerivAt U (2 * U t / t + 2 * t * V t / (1-t^2)) t ∧
      HasDerivAt V ((U t / 4 + Z t - t^2 * V t / (1-t^2)) / t) t ∧ HasDerivAt Z (t * V t / (2*(1-t^2))) t)
    (cU : ContinuousAt U 0) (cV : ContinuousAt V 0) (cZ : ContinuousAt Z 0) (Z0 : Z 0 = 0) :
    U 0 = 0 ∧ ∃ a b, V 0 = -b * K 2⁻¹ * P 2⁻¹ ∧ ∀ t ∈ Ioo (0:ℝ) 1, U t = t^2 * KK 1 t * (a * KK 1 t + b * KK (-1) t) ∧
      V t = sg t * (a * KK 1 t * PP 1 t + b / 2 * (KK 1 t * PP (-1) t + KK (-1) t * PP 1 t)) ∧
      Z t = PP 1 t * (a * PP 1 t + b * PP (-1) t) := by
  have inv (e f : ℝ) (he : e = 1 ∨ e = -1) (hf : f = 1 ∨ f = -1) := const_on (f := fun t => U t / t^2 * PP e t * PP f t -
      V t / sg t * (KK e t * PP f t + KK f t * PP e t) + Z t * KK e t * KK f t) fun t h => by
    --> e f : ℝ;  he : e = 1 ∨ e = -1;  hf : f = 1 ∨ f = -1;  t : ℝ;  h : t ∈ Ioo 0 1
    --> ⊢ HasDerivAt (fun t => U t / t ^ 2 * PP e t * PP f t - V t / sg t * (KK e t * PP f t + KK f t * PP e t) + Z t * KK e t * KK f t) 0 t
    obtain ⟨_, _, h2, _⟩ := sg_facts h; obtain ⟨_, _⟩ := KK_deriv he h; obtain ⟨_, _⟩ := KK_deriv hf h
    --> left✝³ : 0 < t;  left✝² : 0 < sg t;  h2 : 1 - t ^ 2 = sg t ^ 2;  right✝² : HasDerivAt sg (-t / sg t) t
    --> left✝¹ : HasDerivAt (KK e) (PP e t / (t * sg t)) t
    --> right✝¹ : HasDerivAt (PP e) (t * KK e t / (4 * sg t)) t
    --> left✝ : HasDerivAt (KK f) (PP f t / (t * sg t)) t
    --> right✝ : HasDerivAt (PP f) (t * KK f t / (4 * sg t)) t
    obtain ⟨_, _, _⟩ := d t h
    --> left✝¹ : HasDerivAt U (2 * U t / t + 2 * t * V t / (1 - t ^ 2)) t
    --> left✝ : HasDerivAt V ((U t / 4 + Z t - t ^ 2 * V t / (1 - t ^ 2)) / t) t
    --> right✝ : HasDerivAt Z (t * V t / (2 * (1 - t ^ 2))) t
    diff; rw [h2]; field_simp; ring
  --> inv : ∀ (e f : ℝ), e = 1 ∨ e = -1 → f = 1 ∨ f = -1 → ∃ c, ∀ t ∈ Ioo 0 1, U t / t ^ 2 * PP e t * PP f t - V t / sg t * (KK e t * PP f t + KK f t * PP e t) + Z t * KK e t * KK f t = c
  obtain ⟨A, hA⟩ := inv 1 1 (by simp) (by simp)
  --> A : ℝ
  --> hA : ∀ t ∈ Ioo 0 1, U t / t ^ 2 * PP 1 t * PP 1 t - V t / sg t * (KK 1 t * PP 1 t + KK 1 t * PP 1 t) + Z t * KK 1 t * KK 1 t = A
  obtain ⟨B, hB⟩ := inv 1 (-1) (by simp) (by simp)
  --> B : ℝ
  --> hB : ∀ t ∈ Ioo 0 1, U t / t ^ 2 * PP 1 t * PP (-1) t - V t / sg t * (KK 1 t * PP (-1) t + KK (-1) t * PP 1 t) + Z t * KK 1 t * KK (-1) t = B
  obtain ⟨C, hC⟩ := inv (-1) (-1) (by simp) (by simp)
  --> C : ℝ
  --> hC : ∀ t ∈ Ioo 0 1, U t / t ^ 2 * PP (-1) t * PP (-1) t - V t / sg t * (KK (-1) t * PP (-1) t + KK (-1) t * PP (-1) t) + Z t * KK (-1) t * KK (-1) t = C
  obtain ⟨W, hW⟩ := const_on (f := fun t => KK 1 t * PP (-1) t - KK (-1) t * PP 1 t) fun t h => by
    --> t : ℝ;  h : t ∈ Ioo 0 1  ⊢ HasDerivAt (fun t => KK 1 t * PP (-1) t - KK (-1) t * PP 1 t) 0 t
    obtain ⟨_, _⟩ := KK_deriv (.inl rfl) h; obtain ⟨_, _⟩ := KK_deriv (.inr rfl) h
    --> left✝¹ : HasDerivAt (KK 1) (PP 1 t / (t * sg t)) t
    --> right✝¹ : HasDerivAt (PP 1) (t * KK 1 t / (4 * sg t)) t
    --> left✝ : HasDerivAt (KK (-1)) (PP (-1) t / (t * sg t)) t
    --> right✝ : HasDerivAt (PP (-1)) (t * KK (-1) t / (4 * sg t)) t
    diff; /-> ⊢ PP 1 t / (t * sg t) * PP (-1) t + KK 1 t * (t * KK (-1) t / (4 * sg t)) - (PP (-1) t / (t * sg t) * PP 1 t + KK (-1) t * (t * KK 1 t / (4 * sg t))) = 0 -/ ring
  --> W : ℝ;  hW : ∀ t ∈ Ioo 0 1, KK 1 t * PP (-1) t - KK (-1) t * PP 1 t = W
  have eW : -2 * K 2⁻¹ * P 2⁻¹ = W := by
    rw [← eq_at hW 1 (hf := ((KK_cont 1 1).1.mul (KK_cont (-1) 1).2).sub ((KK_cont (-1) 1).1.mul (KK_cont 1 1).2))]
    --> ⊢ -2 * K 2⁻¹ * P 2⁻¹ = KK 1 1 * PP (-1) 1 - KK (-1) 1 * PP 1 1
    simp [KK, PP]; /-> ⊢ -(2 * K 2⁻¹ * P 2⁻¹) = -(K 2⁻¹ * P 2⁻¹) - K 2⁻¹ * P 2⁻¹ -/ ring
  have W0 : W ≠ 0 := by simp [← eW, KP_half.1.ne', KP_half.2.ne']
  obtain ⟨c1, c2⟩ := KK_cont 1 0
  --> c1 : ContinuousAt (KK 1) 0;  c2 : ContinuousAt (PP 1) 0
  have U0 : U 0 = 0 := by simpa [Z0] using residue _ cV (by fun_prop (disch := simp)) fun t h => (d t h).2.1
  obtain ⟨b, cb, hb⟩ : ∃ b : ℝ → ℝ, ContinuousAt b 0 ∧ ∀ t ∈ Ioo (0:ℝ) 1, b t = PP 1 t / t^2 := by
    refine ⟨fun t => dslope P 0 ((1 - sg t) / 2) / (2 * (1 + sg t)), .div ((continuousAt_dslope_same.2
      (KP_deriv one_pos).2.differentiableAt).comp_of_eq (by fun_prop) (by simp)) (by fun_prop) (by simp), fun t h => ?_⟩
    --> t : ℝ;  h : t ∈ Ioo 0 1
    --> ⊢ (fun t => dslope P 0 ((1 - sg t) / 2) / (2 * (1 + sg t))) t = PP 1 t / t ^ 2
    obtain ⟨_, _, h2, _⟩ := sg_facts h
    --> left✝¹ : 0 < t;  left✝ : 0 < sg t;  h2 : 1 - t ^ 2 = sg t ^ 2;  right✝ : HasDerivAt sg (-t / sg t) t
    have : 0 < 1 - sg t := by nlinarith
    dsimp only
    --> ⊢ dslope P 0 ((1 - sg t) / 2) / (2 * (1 + sg t)) = PP 1 t / t ^ 2
    rw [dslope_of_ne _ (by positivity), show t^2 = (1 - sg t) * (1 + sg t) by linarith]
    --> ⊢ slope P 0 ((1 - sg t) / 2) / (2 * (1 + sg t)) = PP 1 t / ((1 - sg t) * (1 + sg t))
    simp [slope_def_field, PP]; /-> ⊢ P ((1 - sg t) / 2) / ((1 - sg t) / 2) / (2 * (1 + sg t)) = P ((1 - sg t) / 2) / ((1 - sg t) * (1 + sg t)) -/ field_simp
  obtain rfl : 0 = A := by
    have := eq_at (f := fun t => U t * b t * PP 1 t - V t / sg t * 2 * KK 1 t * PP 1 t + Z t * KK 1 t^2)
      (g := fun _ => A) (fun t h => by rw [← hA t h, hb t h]; ring) 0
    --> this : U 0 * b 0 * PP 1 0 - V 0 / sg 0 * 2 * KK 1 0 * PP 1 0 + Z 0 * KK 1 0 ^ 2 = A
    rw [← this, Z0, PP_zero]; /-> ⊢ 0 = U 0 * b 0 * 0 - V 0 / sg 0 * 2 * KK 1 0 * 0 + 0 * KK 1 0 ^ 2 -/ ring
  have sol : ∀ t ∈ Ioo (0:ℝ) 1, U t = t^2 * KK 1 t * (C/W^2 * KK 1 t + -2*B/W^2 * KK (-1) t) ∧
      V t = sg t * (C/W^2 * KK 1 t * PP 1 t + -2*B/W^2 / 2 * (KK 1 t * PP (-1) t + KK (-1) t * PP 1 t)) ∧
      Z t = PP 1 t * (C/W^2 * PP 1 t + -2*B/W^2 * PP (-1) t) := fun t h => by
    --> t : ℝ;  h : t ∈ Ioo 0 1
    --> ⊢ U t = t ^ 2 * KK 1 t * (C / W ^ 2 * KK 1 t + -2 * B / W ^ 2 * KK (-1) t) ∧ V t = sg t * (C / W ^ 2 * KK 1 t * PP 1 t + -2 * B / W ^ 2 / 2 * …) ∧ Z t = PP 1 t * (C / W ^ 2 * PP 1 t + -2 * B / W ^ 2 * PP (-1) t)
    obtain ⟨_, _, _⟩ := sg_facts h
    --> left✝¹ : 0 < t;  left✝ : 0 < sg t;  right✝ : 1 - t ^ 2 = sg t ^ 2 ∧ HasDerivAt sg (-t / sg t) t
    refine ⟨?_, ?_, ?_⟩ <;> apply mul_right_cancel₀ (pow_ne_zero 2 W0)
    --> ⊢ U t * W ^ 2 = t ^ 2 * KK 1 t * (C / W ^ 2 * KK 1 t + -2 * B / W ^ 2 * KK (-1) t) * W ^ 2
    · linear_combination (norm := (field_simp; rw [← hB t h, ← hC t h, ← hW t h]; field_simp; ring)) t^2 * KK (-1) t^2 * hA t h
    --> ⊢ V t * W ^ 2 = … * W ^ 2
    · linear_combination (norm := (field_simp; rw [← hB t h, ← hC t h, ← hW t h]; field_simp; ring)) sg t * KK (-1) t * PP (-1) t * hA t h
    --> ⊢ Z t * W ^ 2 = PP 1 t * (C / W ^ 2 * PP 1 t + -2 * B / W ^ 2 * PP (-1) t) * W ^ 2
    · linear_combination (norm := (field_simp; rw [← hB t h, ← hC t h, ← hW t h]; field_simp; ring)) PP (-1) t^2 * hA t h
  refine ⟨U0, _, _, ?_, sol⟩
  --> ⊢ V 0 = -(-2 * B / W ^ 2) * K 2⁻¹ * P 2⁻¹
  generalize -2*B/W^2 = β at *
  --> β : ℝ
  --> sol : ∀ t ∈ Ioo 0 1, U t = t ^ 2 * KK 1 t * (C / W ^ 2 * KK 1 t + β * KK (-1) t) ∧ V t = sg t * (C / W ^ 2 * KK 1 t * PP 1 t + β / 2 * …) ∧ Z t = PP 1 t * (C / W ^ 2 * PP 1 t + β * PP (-1) t)
  --> ⊢ V 0 = -β * K 2⁻¹ * P 2⁻¹
  have := eq_at (f := fun t => V t / sg t * KK 1 t - U t * b t) (g := fun t => β * W / 2 * KK 1 t) (fun t h => by
    --> t : ℝ;  h : t ∈ Ioo 0 1  ⊢ V t / sg t * KK 1 t - U t * b t = β * W / 2 * KK 1 t
    obtain ⟨_, _, _⟩ := sg_facts h
    --> left✝¹ : 0 < t;  left✝ : 0 < sg t;  right✝ : 1 - t ^ 2 = sg t ^ 2 ∧ HasDerivAt sg (-t / sg t) t
    simp only [sol t h, hb t h]; generalize C/W^2 = α; rw [← hW t h]; field_simp; ring) 0
  --> this : V 0 / sg 0 * KK 1 0 - U 0 * b 0 = β * W / 2 * KK 1 0
  simp [U0, ← eW] at this; /-> this : V 0 = -(β * (2 * K 2⁻¹ * P 2⁻¹)) / 2 -/ linarith

lemma w_high {t : ℝ} (h : t ∈ Ioc (0:ℝ) 1) :
    t * w t⁻¹ = (1 - t^2/2) * KK 1 t^2 + 4 * sg t * KK 1 t * PP 1 t + 6 * PP 1 t^2 ∧
    mo 2 0 1 = 2/9 * K 2⁻¹^2 + 4 * P 2⁻¹^2 := by
  choose f cf ef f0 using mo_inv
  --> f : ℕ → ℕ → ℝ → ℝ;  cf : ∀ (i j : ℕ), Continuous (f i j)
  --> ef : ∀ (i j : ℕ), ∀ t > 0, f i j t = t * mo i j t⁻¹;  f0 : ∀ (i j : ℕ), i = 0 → j = 0 → f i j 0 = 1
  have d : ∀ t ∈ Ioo (0:ℝ) 1, 0 < t ∧ 0 < 1 - t^2 ∧
      HasDerivAt (f 0 0) (((t^2+3) * f 0 0 t - 3*(t^2-3) * f 2 0 t - 15 * f 0 2 t) / (t*(1-t^2))) t ∧
      HasDerivAt (f 2 0) ((4 * f 0 0 t - (t^2-7) * f 2 0 t - 15 * f 0 2 t) / (t*(1-t^2))) t ∧
      HasDerivAt (f 0 2) (((t^2+3) * f 0 0 t + 6 * f 2 0 t - 3*(t^2+4) * f 0 2 t) / (t*(1-t^2))) t := by
    rintro t ⟨h0, h1⟩
    --> h : t✝ ∈ Ioc 0 1;  h0 : 0 < t;  h1 : t < 1
    have h2 : 0 < 1 - t^2 := by nlinarith
    have e : 1 - t⁻¹^2 = -((1 - t^2) / t^2) := by field_simp; /-> ⊢ t ^ 2 - 1 = -(1 - t ^ 2) -/ ring
    obtain ⟨a, b, c⟩ := mo_ode (z := t⁻¹) (by positivity) (by rw [e, neg_ne_zero]; /-> ⊢ (1 - t ^ 2) / t ^ 2 ≠ 0 -/ positivity)
    --> a : HasDerivAt (fun x => mo 0 0 x) ((2 * (t⁻¹ ^ 2 + 1) * mo 0 0 t⁻¹ + (9 * t⁻¹ ^ 2 - 3) * mo 2 0 t⁻¹ - 15 * t⁻¹ ^ 2 * mo 0 2 t⁻¹) / (t⁻¹ * (1 - t⁻¹ ^ 2))) t⁻¹
    --> b : HasDerivAt (fun x => mo 2 0 x) (t⁻¹ * (4 * mo 0 0 t⁻¹ + 6 * mo 2 0 t⁻¹ - 15 * mo 0 2 t⁻¹) / (1 - t⁻¹ ^ 2)) t⁻¹
    --> c : HasDerivAt (fun x => mo 0 2 x) (((3 * t⁻¹ ^ 2 + 1) * mo 0 0 t⁻¹ + 6 * t⁻¹ ^ 2 * mo 2 0 t⁻¹ - (13 * t⁻¹ ^ 2 + 2) * mo 0 2 t⁻¹) / (t⁻¹ * (1 - t⁻¹ ^ 2))) t⁻¹
    have D {i j a} (h : HasDerivAt (mo i j ·) a t⁻¹) := (d_mul d_id (h.comp t (hasDerivAt_inv h0.ne'))).congr_of_eventuallyEq
      (f₁ := f i j) ((lt_mem_nhds h0).mono (ef i j))
    --> D : ∀ {i j : ℕ} {a : ℝ}, HasDerivAt (fun x => mo i j x) a t⁻¹ → HasDerivAt (f i j) (1 * ((fun x => mo i j x) ∘ Inv.inv) t + t * (a * -(t ^ 2)⁻¹)) t
    refine ⟨h0, h2, d_eq (D a) ?_, d_eq (D b) ?_, d_eq (D c) ?_⟩ <;>
    simp only [e, ef _ _ t h0, Function.comp] <;> field_simp <;> ring
  have := cf 0 0; have := cf 2 0; have := cf 0 2
  --> this✝¹ : Continuous (f 0 0);  this✝ : Continuous (f 2 0);  this : Continuous (f 0 2)
  let X := fun t : ℝ => ((4*t^4-11*t^2-5) * f 0 0 t - 6*(t^4-t^2+3) * f 2 0 t + 15*(t^2+2) * f 0 2 t) / (1-t^2)^2
  let V := fun t : ℝ => ((4*t^6-14*t^4+19*t^2+3) * f 0 0 t - 3*(2*t^6-3*t^4-2*t^2-3) * f 2 0 t + 15*(t^4-3*t^2-1) * f 0 2 t) / 2 / (1-t^2)^2
  let Z := fun t : ℝ => t^2 * (-(4*t^4-13*t^2+21) * f 0 0 t + 6*(t^4-t^2-3) * f 2 0 t - 15*(t^2-4) * f 0 2 t) / 4 / (1-t^2)^2
  have cX : ContinuousAt X 0 := by unfold X; /-> ⊢ ContinuousAt (fun t => ((4 * t ^ 4 - 11 * t ^ 2 - 5) * f 0 0 t - 6 * (t ^ 4 - t ^ 2 + 3) * f 2 0 t + 15 * (t ^ 2 + 2) * f 0 2 t) / (1 - t ^ 2) ^ 2) 0 -/ fun_prop (disch := simp)
  have cV : ContinuousAt V 0 := by unfold V; /-> ⊢ ContinuousAt (fun t => ((4 * t ^ 6 - 14 * t ^ 4 + 19 * t ^ 2 + 3) * f 0 0 t - 3 * (2 * t ^ 6 - 3 * t ^ 4 - 2 * t ^ 2 - 3) * f 2 0 t + 15 * (t ^ 4 - 3 * t ^ 2 - 1) * f 0 2 t) / 2 / (1 - t ^ 2) ^ 2) 0 -/ fun_prop (disch := simp)
  obtain ⟨-, a, b, V0, S⟩ := sym_square (U := fun t => t^2 * X t) (V := V) (Z := Z) (fun t h => by
    --> h✝ : t✝ ∈ Ioc 0 1;  h : t ∈ Ioo 0 1
    --> ⊢ HasDerivAt (fun t => t ^ 2 * X t) (2 * (t ^ 2 * X t) / t + 2 * t * V t / (1 - t ^ 2)) t ∧ HasDerivAt V ((t ^ 2 * X t / 4 + Z t - t ^ 2 * V t / (1 - t ^ 2)) / t) t ∧ HasDerivAt Z (t * V t / (2 * (1 - t ^ 2))) t
    obtain ⟨_, _, _, _, _⟩ := d t h
    --> left✝³ : 0 < t;  left✝² : 0 < 1 - t ^ 2
    --> left✝¹ : HasDerivAt (f 0 0) (((t ^ 2 + 3) * f 0 0 t - 3 * (t ^ 2 - 3) * f 2 0 t - 15 * f 0 2 t) / (t * (1 - t ^ 2))) t
    --> left✝ : HasDerivAt (f 2 0) ((4 * f 0 0 t - (t ^ 2 - 7) * f 2 0 t - 15 * f 0 2 t) / (t * (1 - t ^ 2))) t
    --> right✝ : HasDerivAt (f 0 2) (((t ^ 2 + 3) * f 0 0 t + 6 * f 2 0 t - 3 * (t ^ 2 + 4) * f 0 2 t) / (t * (1 - t ^ 2))) t
    simp only [X, V, Z]; refine ⟨?_, ?_, ?_⟩ <;> (diff; field_simp; ring))
    (by fun_prop (disch := simp)) cV (by unfold Z; fun_prop (disch := simp)) (by simp [Z])
  --> a b : ℝ;  V0 : V 0 = -b * K 2⁻¹ * P 2⁻¹
  --> S : ∀ t ∈ Ioo 0 1, t ^ 2 * X t = t ^ 2 * KK 1 t * (a * KK 1 t + b * KK (-1) t) ∧ V t = sg t * (a * KK 1 t * PP 1 t + b / 2 * (KK 1 t * PP (-1) t + KK (-1) t * PP 1 t)) ∧ Z t = PP 1 t * (a * PP 1 t + b * PP (-1) t)
  have := residue (fun t => 2 * V t / (1-t^2)) cX (by fun_prop (disch := simp)) fun t h => by
    --> h✝ : t✝ ∈ Ioc 0 1;  h : t ∈ Ioo 0 1  ⊢ HasDerivAt X (2 * V t / (1 - t ^ 2) / t) t
    obtain ⟨_, _, _, _, _⟩ := d t h
    --> left✝³ : 0 < t;  left✝² : 0 < 1 - t ^ 2
    --> left✝¹ : HasDerivAt (f 0 0) (((t ^ 2 + 3) * f 0 0 t - 3 * (t ^ 2 - 3) * f 2 0 t - 15 * f 0 2 t) / (t * (1 - t ^ 2))) t
    --> left✝ : HasDerivAt (f 2 0) ((4 * f 0 0 t - (t ^ 2 - 7) * f 2 0 t - 15 * f 0 2 t) / (t * (1 - t ^ 2))) t
    --> right✝ : HasDerivAt (f 0 2) (((t ^ 2 + 3) * f 0 0 t + 6 * f 2 0 t - 3 * (t ^ 2 + 4) * f 0 2 t) / (t * (1 - t ^ 2))) t
    simp only [X, V]; diff; field_simp; ring
  --> this : 2 * V 0 / (1 - 0 ^ 2) = 0
  obtain rfl : b = 0 := by simpa [V0, KP_half.1.ne', KP_half.2.ne'] using this
  have E (t : ℝ) (h : t ∈ Icc (0:ℝ) 1) : f 0 0 t = a * ((1 - t^2/2) * KK 1 t^2 + 4 * sg t * KK 1 t * PP 1 t + 6 * PP 1 t^2) := by
    obtain ⟨_, _⟩ := KK_cont 1 t (by have : 0 ≤ sg t := sqrt_nonneg _; /-> ⊢ (1 - 1 * sg t) / 2 < 1 -/ linarith)
    --> left✝ : ContinuousAt (KK 1) t;  right✝ : ContinuousAt (PP 1) t
    refine eq_at (g := fun t => a * ((1 - t^2/2) * KK 1 t^2 + 4 * sg t * KK 1 t * PP 1 t + 6 * PP 1 t^2)) (fun t h => ?_) t h
    --> h✝¹ : t✝¹ ∈ Ioc 0 1;  h✝ : t✝ ∈ Icc 0 1;  left✝ : ContinuousAt (KK 1) t✝
    --> right✝ : ContinuousAt (PP 1) t✝;  h : t ∈ Ioo 0 1
    obtain ⟨_, _, _⟩ := d t h; obtain ⟨x, v, z⟩ := S t h
    --> left✝¹ : 0 < t;  left✝ : 0 < 1 - t ^ 2
    --> right✝ : HasDerivAt (f 0 0) (((t ^ 2 + 3) * f 0 0 t - 3 * (t ^ 2 - 3) * f 2 0 t - 15 * f 0 2 t) / (t * (1 - t ^ 2))) t ∧ HasDerivAt (f 2 0) ((4 * f 0 0 t - (t ^ 2 - 7) * f 2 0 t - 15 * f 0 2 t) / (t * (1 - t ^ 2))) t ∧ HasDerivAt (f 0 2) (((t ^ 2 + 3) * f 0 0 t + 6 * f 2 0 t - 3 * (t ^ 2 + 4) * f 0 2 t) / (t * (1 - t ^ 2))) t
    --> x : t ^ 2 * X t = t ^ 2 * KK 1 t * (a * KK 1 t + 0 * KK (-1) t)
    --> v : V t = sg t * (a * KK 1 t * PP 1 t + 0 / 2 * (KK 1 t * PP (-1) t + KK (-1) t * PP 1 t))
    --> z : Z t = PP 1 t * (a * PP 1 t + 0 * PP (-1) t)
    linear_combination (norm := (simp only [X, V, Z]; field_simp; ring)) (1 - t^2/2) / t^2 * x + 4 * v + 6 * z
  obtain rfl : 1 = a := by simpa [f0] using E 0 (by simp)
  refine ⟨by rw [w_eq, ← ef _ _ _ h.1, E t ⟨h.1.le, h.2⟩, one_mul], ?_⟩
  --> ⊢ mo 2 0 1 = 2 / 9 * K 2⁻¹ ^ 2 + 4 * P 2⁻¹ ^ 2
  obtain ⟨_, _⟩ := KK_cont 1 1
  --> left✝ : ContinuousAt (KK 1) 1;  right✝ : ContinuousAt (PP 1) 1
  have := eq_at (f := f 2 0) (g := fun t => (9 - 5*t^2)/18 * KK 1 t^2 + 22/9 * sg t * KK 1 t * PP 1 t +
      2/9*(17 + 1/t^2) * PP 1 t^2) (fun t h => by
    --> h✝ : t✝ ∈ Ioc 0 1;  h : t ∈ Ioo 0 1
    --> ⊢ f 2 0 t = (9 - 5 * t ^ 2) / 18 * KK 1 t ^ 2 + 22 / 9 * sg t * KK 1 t * PP 1 t + 2 / 9 * (17 + 1 / t ^ 2) * PP 1 t ^ 2
    obtain ⟨_, _, _⟩ := d t h; obtain ⟨x, v, z⟩ := S t h
    --> left✝¹ : 0 < t;  left✝ : 0 < 1 - t ^ 2
    --> right✝ : HasDerivAt (f 0 0) (((t ^ 2 + 3) * f 0 0 t - 3 * (t ^ 2 - 3) * f 2 0 t - 15 * f 0 2 t) / (t * (1 - t ^ 2))) t ∧ HasDerivAt (f 2 0) ((4 * f 0 0 t - (t ^ 2 - 7) * f 2 0 t - 15 * f 0 2 t) / (t * (1 - t ^ 2))) t ∧ HasDerivAt (f 0 2) (((t ^ 2 + 3) * f 0 0 t + 6 * f 2 0 t - 3 * (t ^ 2 + 4) * f 0 2 t) / (t * (1 - t ^ 2))) t
    --> x : t ^ 2 * X t = t ^ 2 * KK 1 t * (1 * KK 1 t + 0 * KK (-1) t)
    --> v : V t = sg t * (1 * KK 1 t * PP 1 t + 0 / 2 * (KK 1 t * PP (-1) t + KK (-1) t * PP 1 t))
    --> z : Z t = PP 1 t * (1 * PP 1 t + 0 * PP (-1) t)
    linear_combination (norm := (simp only [X, V, Z]; field_simp; ring))
      (9 - 5*t^2)/18 / t^2 * x + 22/9 * v + 2/9*(17 + 1/t^2) * z) 1
  --> this : f 2 0 1 = (9 - 5 * 1 ^ 2) / 18 * KK 1 1 ^ 2 + 22 / 9 * sg 1 * KK 1 1 * PP 1 1 + 2 / 9 * (17 + 1 / 1 ^ 2) * PP 1 1 ^ 2
  simp [ef, KK, PP] at this; /-> this : mo 2 0 1 = (9 - 5) / 18 * K 2⁻¹ ^ 2 + 2 / 9 * (17 + 1) * P 2⁻¹ ^ 2 -/ linarith

lemma w_low : w 0 = 2 * K 2⁻¹ * P 2⁻¹ ∧ ∀ t ∈ Ioo (0:ℝ) 1, w t = t^2/2 * KK 1 t * KK (-1) t -
    sg t * (KK 1 t * PP (-1) t + KK (-1) t * PP 1 t) - 6 * PP 1 t * PP (-1) t := by
  let U := fun t : ℝ => (2*(5*t^4+11*t^2-4) * mo 0 0 t + 12*(3*t^4-t^2+1) * mo 2 0 t - 30*t^2*(2*t^2+1) * mo 0 2 t) / (1-t^2)^2
  let V := fun t : ℝ => ((2*t^4-13*t^2-1) * mo 0 0 t + 3*(3*t^4-10*t^2+1) * mo 2 0 t - 15*t^2*(t^2-4) * mo 0 2 t) / (1-t^2)^2
  let Z := fun t : ℝ => t^2 * ((t^2+11) * mo 0 0 t + 18 * mo 2 0 t - 45 * mo 0 2 t) / 2 / (1-t^2)^2
  have pos {t} (h : t ∈ Ioo (0:ℝ) 1) : t ≠ 0 ∧ 1 - t^2 ≠ 0 := ⟨h.1.ne', by nlinarith [h.1, h.2]⟩
  obtain ⟨U0, a, b, V0, S⟩ := sym_square (U := U) (V := V) (Z := Z) (fun t h => by
    --> t : ℝ;  h : t ∈ Ioo 0 1
    --> ⊢ HasDerivAt U (2 * U t / t + 2 * t * V t / (1 - t ^ 2)) t ∧ HasDerivAt V ((U t / 4 + Z t - t ^ 2 * V t / (1 - t ^ 2)) / t) t ∧ HasDerivAt Z (t * V t / (2 * (1 - t ^ 2))) t
    obtain ⟨h0, h1⟩ := pos h; obtain ⟨_, _, _⟩ := mo_ode h0 h1
    --> h0 : t ≠ 0;  h1 : 1 - t ^ 2 ≠ 0
    --> left✝¹ : HasDerivAt (fun x => mo 0 0 x) ((2 * (t ^ 2 + 1) * mo 0 0 t + (9 * t ^ 2 - 3) * mo 2 0 t - 15 * t ^ 2 * mo 0 2 t) / (t * (1 - t ^ 2))) t
    --> left✝ : HasDerivAt (fun x => mo 2 0 x) (t * (4 * mo 0 0 t + 6 * mo 2 0 t - 15 * mo 0 2 t) / (1 - t ^ 2)) t
    --> right✝ : HasDerivAt (fun x => mo 0 2 x) (((3 * t ^ 2 + 1) * mo 0 0 t + 6 * t ^ 2 * mo 2 0 t - (13 * t ^ 2 + 2) * mo 0 2 t) / (t * (1 - t ^ 2))) t
    simp only [U, V, Z]; refine ⟨?_, ?_, ?_⟩ <;> (diff; field_simp; ring))
    (by unfold U; fun_prop (disch := simp)) (by unfold V; /-> ⊢ ContinuousAt (fun t => ((2 * t ^ 4 - 13 * t ^ 2 - 1) * mo 0 0 t + 3 * (3 * t ^ 4 - 10 * t ^ 2 + 1) * mo 2 0 t - 15 * t ^ 2 * (t ^ 2 - 4) * mo 0 2 t) / (1 - t ^ 2) ^ 2) 0 -/ fun_prop (disch := simp))
    (by unfold Z; fun_prop (disch := simp)) (by simp [Z])
  --> U0 : U 0 = 0;  a b : ℝ;  V0 : V 0 = -b * K 2⁻¹ * P 2⁻¹
  --> S : ∀ t ∈ Ioo 0 1, U t = t ^ 2 * KK 1 t * (a * KK 1 t + b * KK (-1) t) ∧ V t = sg t * (a * KK 1 t * PP 1 t + b / 2 * (KK 1 t * PP (-1) t + KK (-1) t * PP 1 t)) ∧ Z t = PP 1 t * (a * PP 1 t + b * PP (-1) t)
  obtain ⟨_, _⟩ := KK_cont 1 1; obtain ⟨_, _⟩ := KK_cont (-1) 1
  --> left✝¹ : ContinuousAt (KK 1) 1;  right✝¹ : ContinuousAt (PP 1) 1;  left✝ : ContinuousAt (KK (-1)) 1
  --> right✝ : ContinuousAt (PP (-1)) 1
  have E (i : ℕ) (p q r : ℝ → ℝ) (_ : Continuous p) (_ : Continuous q) (_ : Continuous r)
      (e : ∀ t, t ≠ 0 ∧ 1 - t^2 ≠ 0 → mo i 0 t = p t * U t + q t * V t + r t * Z t) :
      mo i 0 1 = p 1 * (a + b) * K 2⁻¹^2 + r 1 * (a - b) * P 2⁻¹^2 := by
    rw [eq_at (f := mo i 0) (g := fun t => p t * (t^2 * KK 1 t * (a * KK 1 t + b * KK (-1) t)) +
      q t * (sg t * (a * KK 1 t * PP 1 t + b / 2 * (KK 1 t * PP (-1) t + KK (-1) t * PP 1 t))) +
      r t * (PP 1 t * (a * PP 1 t + b * PP (-1) t))) (fun t h => by simp only [e t (pos h), S t h]) 1]
    --> ⊢ p 1 * (1 ^ 2 * KK 1 1 * (a * KK 1 1 + b * KK (-1) 1)) + q 1 * (sg 1 * (a * KK 1 1 * PP 1 1 + b / 2 * (KK 1 1 * PP (-1) 1 + KK (-1) 1 * PP 1 1))) + r 1 * (PP 1 1 * (a * PP 1 1 + b * PP (-1) 1)) = …
    simp [KK, PP]; /-> ⊢ p 1 * (K 2⁻¹ * (a * K 2⁻¹ + b * K 2⁻¹)) + r 1 * (P 2⁻¹ * (a * P 2⁻¹ + -(b * P 2⁻¹))) = … -/ ring
  have e0 := E 0 (fun _ => -1/4) (fun _ => 1) (fun _ => 3) (by fun_prop) (by fun_prop) (by fun_prop)
    fun t ⟨_, _⟩ => by simp only [U, V, Z]; field_simp; ring
  --> e0 : mo 0 0 1 = -1 / 4 * (a + b) * K 2⁻¹ ^ 2 + 3 * (a - b) * P 2⁻¹ ^ 2
  have e2 := E 2 (fun t => -(t^2+3)/36) (fun t => (t^2+6)/9) (fun t => (t^2+17)/9) (by fun_prop) (by fun_prop)
    (by fun_prop) fun t ⟨_, _⟩ => by simp only [U, V, Z]; field_simp; /-> t : ℝ;  x✝ : t ≠ 0 ∧ 1 - t ^ 2 ≠ 0;  left✝ : t ≠ 0;  right✝ : 1 - t ^ 2 ≠ 0  ⊢ (long) -/ ring
  --> e2 : mo 2 0 1 = -(1 ^ 2 + 3) / 36 * (a + b) * K 2⁻¹ ^ 2 + (1 ^ 2 + 17) / 9 * (a - b) * P 2⁻¹ ^ 2
  obtain ⟨h0, h2⟩ := w_high (t := 1) (by simp)
  --> h0 : 1 * w 1⁻¹ = (1 - 1 ^ 2 / 2) * KK 1 1 ^ 2 + 4 * sg 1 * KK 1 1 * PP 1 1 + 6 * PP 1 1 ^ 2
  --> h2 : mo 2 0 1 = 2 / 9 * K 2⁻¹ ^ 2 + 4 * P 2⁻¹ ^ 2
  simp [KK, PP, w_eq] at h0
  --> h0 : mo 0 0 1 = (1 - 2⁻¹) * K 2⁻¹ ^ 2 + 6 * P 2⁻¹ ^ 2
  have p := mul_right_cancel₀ (pow_pos KP_half.1 2).ne' (show (a + b) * K 2⁻¹^2 = -2 * K 2⁻¹^2 by linarith)
  --> p : a + b = -2
  have q := mul_right_cancel₀ (pow_pos KP_half.2 2).ne' (show (a - b) * P 2⁻¹^2 = 2 * P 2⁻¹^2 by linarith)
  --> q : a - b = 2
  obtain rfl : a = 0 := by linarith only [p, q]
  obtain rfl : b = -2 := by linarith only [p]
  refine ⟨by simp [U, V] at U0 V0; rw [w_eq]; linarith, fun t h => ?_⟩
  --> t : ℝ;  h : t ∈ Ioo 0 1
  obtain ⟨_, _⟩ := pos h; obtain ⟨u, v, z⟩ := S t h
  --> left✝ : t ≠ 0;  right✝ : 1 - t ^ 2 ≠ 0;  u : U t = t ^ 2 * KK 1 t * (0 * KK 1 t + -2 * KK (-1) t)
  --> v : V t = sg t * (0 * KK 1 t * PP 1 t + -2 / 2 * (KK 1 t * PP (-1) t + KK (-1) t * PP 1 t))
  --> z : Z t = PP 1 t * (0 * PP 1 t + -2 * PP (-1) t)
  linear_combination (norm := (simp only [U, V, Z, w_eq]; field_simp; ring)) -u / 4 + v + 3 * z

end Kitaev
end

/-! ## Interval arithmetic for the kernel -/
namespace Kitaev
open Real

/-- The interval from `c` to `c + r`. -/
structure Ball where (c r : ℕ)
namespace Ball
def Has (a : Ball) (x : ℝ) : Prop := a.c ≤ x ∧ x ≤ a.c + a.r
def nat (n : ℕ) : Ball := ⟨n, 0⟩
def add (a b : Ball) : Ball := ⟨a.c + b.c, a.r + b.r⟩
def sub (a b : Ball) : Ball := ⟨a.c - (b.c + b.r), a.r + b.r⟩
def mul (a b : Ball) : Ball := ⟨a.c * b.c, a.c * b.r + a.r * (b.c + b.r)⟩
def half (a : Ball) : Ball := ⟨a.c / 2, a.r / 2 + 1⟩
def hull (a b : Ball) : Ball := ⟨a.c, b.c + b.r - a.c⟩
/-- A square root, from the untrusted guess `s`. -/
def root (a : Ball) (s : ℕ) : Ball :=
  bif Nat.ble 1 s && Nat.ble (s * s) a.c then ⟨s, (a.c + a.r - s * s) / (2 * s) + 1⟩ else ⟨0, a.c + a.r⟩

variable {a b : Ball} {x y : ℝ}
lemma has_nat (n : ℕ) : (nat n).Has n := by simp [Has, nat]
lemma Has.nonneg (h : a.Has x) : 0 ≤ x := a.c.cast_nonneg.trans h.1
lemma Has.eq (h : a.Has x) (e : x = y) : a.Has y := e ▸ h
lemma Has.add (h : a.Has x) (k : b.Has y) : (a.add b).Has (x + y) := by
  simp only [Has, Ball.add, Nat.cast_add] at *; /-> h : ↑a.c ≤ x ∧ x ≤ ↑a.c + ↑a.r;  k : ↑b.c ≤ y ∧ y ≤ ↑b.c + ↑b.r  ⊢ ↑a.c + ↑b.c ≤ x + y ∧ x + y ≤ ↑a.c + ↑b.c + (↑a.r + ↑b.r) -/ constructor <;> linarith
lemma Has.sub (h : a.Has x) (k : b.Has y) (p : y ≤ x) : (a.sub b).Has (x - y) := by
  rcases le_total (b.c + b.r) a.c with e | e <;> simp [Has, Ball.sub, e] at h k ⊢ <;> rify at e <;> constructor <;> linarith
lemma Has.mul (h : a.Has x) (k : b.Has y) : (a.mul b).Has (x * y) := by
  simp only [Has, Ball.mul]; push_cast
  --> ⊢ ↑a.c * ↑b.c ≤ x * y ∧ x * y ≤ ↑a.c * ↑b.c + (↑a.c * ↑b.r + ↑a.r * (↑b.c + ↑b.r))
  exact ⟨mul_le_mul h.1 k.1 (by simp) h.nonneg, (mul_le_mul h.2 k.2 k.nonneg (by positivity)).trans_eq (by ring)⟩
lemma Has.half (h : a.Has x) : a.half.Has (x / 2) := by
  have : 2 * a.half.c ≤ a.c ∧ a.c + a.r ≤ 2 * (a.half.c + a.half.r) := by simp only [Ball.half]; /-> ⊢ 2 * (a.c / 2) ≤ a.c ∧ a.c + a.r ≤ 2 * (a.c / 2 + (a.r / 2 + 1)) -/ omega
  rify at this; unfold Has at *; /-> h : ↑a.c ≤ x ∧ x ≤ ↑a.c + ↑a.r;  this : 2 * ↑a.half.c ≤ ↑a.c ∧ ↑a.c + ↑a.r ≤ 2 * (↑a.half.c + ↑a.half.r)  ⊢ ↑a.half.c ≤ x / 2 ∧ x / 2 ≤ ↑a.half.c + ↑a.half.r -/ constructor <;> linarith
lemma Has.hull (h : a.Has x) (k : b.Has y) {t : ℝ} (p : x ≤ t) (q : t ≤ y) : (a.hull b).Has t :=
  ⟨h.1.trans p, (q.trans k.2).trans (by simp only [Ball.hull]; norm_cast; /-> ⊢ b.c + b.r ≤ a.c + (b.c + b.r - a.c) -/ omega)⟩
lemma Has.root (h : a.Has x) (s : ℕ) : (a.root s).Has √x := by
  simp only [Ball.root, Bool.cond_eq_ite, Bool.and_eq_true, Nat.ble_eq]
  --> ⊢ (if 1 ≤ s ∧ s * s ≤ a.c then { c := s, r := (a.c + a.r - s * s) / (2 * s) + 1 } else { c := 0, r := a.c + a.r }).Has √x
  split_ifs with e
  --> e : 1 ≤ s ∧ s * s ≤ a.c  ⊢ { c := s, r := (a.c + a.r - s * s) / (2 * s) + 1 }.Has √x
  · refine ⟨le_sqrt_of_sq_le (le_trans (by rw [sq]; exact_mod_cast e.2) h.1), sqrt_le_iff.2 ⟨by positivity, h.2.trans ?_⟩⟩
    --> ⊢ ↑a.c + ↑a.r ≤ (↑….c + ↑{ c := s, r := (a.c + a.r - s * s) / (2 * s) + 1 }.r) ^ 2
    have := (Nat.lt_mul_div_succ (a.c + a.r - s * s) (show 0 < 2 * s by omega)).le
    --> this : a.c + a.r - s * s ≤ 2 * s * ((a.c + a.r - s * s) / (2 * s) + 1)
    dsimp only; norm_cast; generalize _ / (2 * s) + 1 = q at *
    --> q : ℕ;  this : a.c + a.r - s * s ≤ 2 * s * q  ⊢ a.c + a.r ≤ (s + q) ^ 2
    nlinarith [Nat.le_add_of_sub_le this, Nat.zero_le (q * q)]
  --> e : ¬(1 ≤ s ∧ s * s ≤ a.c)  ⊢ { c := 0, r := a.c + a.r }.Has √x
  · exact ⟨by simp, sqrt_le_iff.2 ⟨by positivity, h.2.trans (by norm_cast; /-> ⊢ a.c + a.r ≤ ({ c := 0, r := a.c + a.r }.c + { c := 0, r := a.c + a.r }.r) ^ 2 -/ simpa using Nat.le_self_pow two_ne_zero _)⟩⟩
end Ball
open Ball

/-- Enclosures of `M a b` and `R a b`, after one AGM step for each guess in the list. -/
noncomputable def agm (l : List ℕ) : Ball → Ball → Ball × Ball :=
  l.rec (fun a b => (b.hull a, (b.mul b).hull (a.mul a))) fun s _ next a b =>
    let r := next (a.add b).half ((a.mul b).root s)
    (r.1, (r.2.add r.2).sub (a.mul b))

lemma agm_has (l : List ℕ) {a b : Ball} {x y : ℝ} (h : a.Has x) (k : b.Has y) (p : 0 < y) (q : y ≤ x) :
    (agm l a b).1.Has (M x y) ∧ (agm l a b).2.Has (R x y) := by
  induction l generalizing a b x y with
  --> ⊢ (agm [] a b).1.Has (M x y) ∧ (agm [] a b).2.Has (R x y)
  | nil => obtain ⟨c, d, e, f⟩ := agm_bounds p q; /-> c : y ≤ M x y;  d : M x y ≤ x;  e : y * y ≤ R x y;  f : R x y ≤ x * x -/ exact ⟨k.hull h c d, (k.mul k).hull (h.mul h) e f⟩
  | cons s l ih =>
    --> s : ℕ
    --> ih : ∀ {a b : Ball} {x y : ℝ}, a.Has x → b.Has y → 0 < y → y ≤ x → (agm l a b).1.Has (M x y) ∧ (agm l a b).2.Has (R x y)
    --> ⊢ (agm (s :: l) a b).1.Has (M x y) ∧ (agm (s :: l) a b).2.Has (R x y)
    have := p.trans_le q
    --> this : 0 < x
    obtain ⟨c, d⟩ := ih (h.add k).half ((h.mul k).root s) (by positivity)
      (sqrt_le_iff.2 ⟨by positivity, by linarith [sq_nonneg (x - y)]⟩)
    --> c : (agm l (a.add b).half ((a.mul b).root s)).1.Has (M ((x + y) / 2) √(x * y))
    --> d : (agm l (a.add b).half ((a.mul b).root s)).2.Has (R ((x + y) / 2) √(x * y))
    obtain ⟨e, f⟩ := agm_step p q
    --> e : M x y = M ((x + y) / 2) √(x * y);  f : R x y = 2 * R ((x + y) / 2) √(x * y) - x * y
    exact ⟨c.eq e.symm, ((d.add d).sub (h.mul k) (by linarith [(agm_bounds p q).2.2.1, mul_pos p p])).eq (by linarith)⟩

/-- Enclosures of `S / K m` and `S² P m / K m`, from one of `S² (1 - m)`. -/
noncomputable def ell (S : ℕ) (b : Ball) (l : List ℕ) : Ball × Ball :=
  let r := agm l.tail (nat S) (b.root (l.headD 0))
  (r.1, r.2.sub b)

lemma ell_has (l : List ℕ) {S : ℕ} (hS : (0:ℝ) < S) {b : Ball} (m : ℝ) (h : b.Has (S^2 * (1 - m))) (p : 0 ≤ m) (q : m < 1) :
    0 < K m ∧ (ell S b l).1.Has (S / K m) ∧ (ell S b l).2.Has (S^2 * P m / K m) := by
  have := sub_pos.2 q
  --> this : 0 < 1 - m
  obtain ⟨c, d⟩ := agm_has l.tail (has_nat S) (h.root (l.headD 0)) (by positivity)
    (sqrt_le_iff.2 ⟨hS.le, by linarith [mul_nonneg (sq_nonneg (S:ℝ)) p]⟩)
  --> c : (agm l.tail (nat S) (b.root (l.headD 0))).1.Has (M ↑S √(↑S ^ 2 * (1 - m)))
  --> d : (agm l.tail (nat S) (b.root (l.headD 0))).2.Has (R ↑S √(↑S ^ 2 * (1 - m)))
  simp only [M, R, sq_sqrt h.nonneg, mul_div_cancel_left₀ _ (pow_pos hS 2).ne', sub_sub_cancel] at c d
  --> c : (agm l.tail (nat S) (b.root (l.headD 0))).1.Has (↑S / K m)
  --> d : (agm l.tail (nat S) (b.root (l.headD 0))).2.Has (↑S ^ 2 * P m / K m + ↑S ^ 2 * (1 - m))
  obtain ⟨k, -, _, -⟩ := KP_bounds p q
  --> k : 1 ≤ K m;  left✝ : 0 ≤ P m
  have k := one_pos.trans_le k
  --> k : 0 < K m
  exact ⟨k, c, (d.sub h (le_add_of_nonneg_left (by positivity))).eq (by ring)⟩

/-- The scale is `S = v 2^p`, and `t = u / v`. The rest are untrusted guesses of square roots. -/
structure Cert where
  (u v p s : ℕ)
  (l k : List ℕ)

namespace Cert
variable (c : Cert)
def S : ℕ := c.v * 2 ^ c.p
def sig : Ball := (nat c.S).mul ((nat ((c.v * c.v - c.u * c.u) * (2 ^ c.p * 2 ^ c.p))).root c.s)
def big : Ball := ((nat (c.S * c.S)).add c.sig).half
def small : Ball := ((nat (c.S * c.S)).sub c.sig).half

lemma has (h : c.u ≤ c.v) (v : 0 < c.v) : (0:ℝ) < c.S ∧ 0 ≤ sg (c.u / c.v) ∧ sg (c.u / c.v) ≤ 1 ∧
    c.sig.Has (c.S^2 * sg (c.u / c.v)) ∧ c.big.Has (c.S^2 * (1 - (1 - 1 * sg (c.u / c.v)) / 2)) ∧
    c.small.Has (c.S^2 * (1 - (1 - -1 * sg (c.u / c.v)) / 2)) := by
  have l : sg (c.u / c.v) ≤ 1 := sqrt_le_one.2 (sub_le_self _ (sq_nonneg _))
  have e : (((c.v * c.v - c.u * c.u) * (2 ^ c.p * 2 ^ c.p) : ℕ) : ℝ) = c.S^2 * (1 - (c.u / c.v)^2) := by
    push_cast [S, Nat.mul_le_mul h h]; /-> ⊢ (↑c.v * ↑c.v - ↑c.u * ↑c.u) * (2 ^ c.p * 2 ^ c.p) = (↑c.v * 2 ^ c.p) ^ 2 * (1 - (↑c.u / ↑c.v) ^ 2) -/ field_simp
  have s : c.sig.Has (c.S^2 * sg (c.u / c.v)) := ((has_nat _).mul ((has_nat _).root _)).eq
    (by rw [e, sqrt_mul (sq_nonneg _), sqrt_sq (by simp), sg]; /-> ⊢ ↑c.S * (↑c.S * √(1 - (↑c.u / ↑c.v) ^ 2)) = ↑c.S ^ 2 * √(1 - (↑c.u / ↑c.v) ^ 2) -/ ring)
  exact ⟨by unfold S; positivity, sqrt_nonneg _, l, s, ((has_nat _).add s).half.eq (by push_cast; /-> ⊢ (↑c.S * ↑c.S + ↑c.S ^ 2 * sg (↑c.u / ↑c.v)) / 2 = ↑c.S ^ 2 * (1 - (1 - 1 * sg (↑c.u / ↑c.v)) / 2) -/ ring),
    ((has_nat _).sub s (by grw [l]; simp [sq])).half.eq (by push_cast; /-> ⊢ (↑c.S * ↑c.S - ↑c.S ^ 2 * sg (↑c.u / ↑c.v)) / 2 = ↑c.S ^ 2 * (1 - (1 - -1 * sg (↑c.u / ↑c.v)) / 2) -/ ring)⟩

/-- The numerator and denominator of `w (u / v)`, in the gapless phase. -/
noncomputable def low : Ball × Ball :=
  let a := ell c.S c.big c.l; let b := ell c.S c.small c.k
  (((nat (c.u * c.u * c.v * c.v * (2 ^ c.p) ^ 4)).half.add ((c.sig.add ((nat 6).mul a.2)).mul b.2)).sub (c.sig.mul a.2),
    (a.1.mul b.1).mul (nat (c.S * c.S)))
/-- Those of `w (v / u)`, in the gapped phase and at the transition. -/
noncomputable def high : Ball × Ball :=
  let a := ell c.S c.big c.l
  ((nat c.v).mul ((nat ((c.v * c.v + (c.v * c.v - c.u * c.u)) * c.v * c.v * (2 ^ c.p) ^ 4)).half.add
    ((((nat 4).mul c.sig).add ((nat 6).mul a.2)).mul a.2)), (a.1.mul a.1).mul (nat (c.u * c.S * c.S)))
/-- Those of `w 0`, for decoupled chains. -/
noncomputable def zero : Ball × Ball := let a := ell c.S c.big c.l; (a.2.add a.2, a.1.mul a.1)
end Cert

def Encloses (q : Ball × Ball) : Prop := ∃ z d, 0 ≤ z ∧ zCoupling = 2 * z ∧ q.2.Has d ∧ q.1.Has (w z * d)

lemma low_ok (c : Cert) (u v : ℕ) (h : c.u = u ∧ c.v = v ∧ 0 < u ∧ u < v) (J : zCoupling = 2 * (u / v)) : Encloses c.low := by
  obtain ⟨rfl, rfl, u, h⟩ := h
  --> J : zCoupling = 2 * (↑c.u / ↑c.v);  u : 0 < c.u;  h : c.u < c.v
  have v := u.trans h
  --> v : 0 < c.v
  have t : (c.u / c.v : ℝ) ∈ Set.Ioo 0 1 := ⟨by positivity, (div_lt_one (by positivity)).2 (by simpa)⟩
  obtain ⟨S, _, _, s, a, b⟩ := c.has h.le v
  --> S : 0 < ↑c.S;  left✝¹ : 0 ≤ sg (↑c.u / ↑c.v);  left✝ : sg (↑c.u / ↑c.v) ≤ 1
  --> s : c.sig.Has (↑c.S ^ 2 * sg (↑c.u / ↑c.v))
  --> a : c.big.Has (↑c.S ^ 2 * (1 - (1 - 1 * sg (↑c.u / ↑c.v)) / 2))
  --> b : c.small.Has (↑c.S ^ 2 * (1 - (1 - -1 * sg (↑c.u / ↑c.v)) / 2))
  obtain ⟨_, _, _, -⟩ := sg_facts t
  --> left✝² : 0 < ↑c.u / ↑c.v;  left✝¹ : 0 < sg (↑c.u / ↑c.v)
  --> left✝ : 1 - (↑c.u / ↑c.v) ^ 2 = sg (↑c.u / ↑c.v) ^ 2
  have : sg (c.u / c.v) < 1 := by nlinarith
  obtain ⟨_, a1, a2⟩ := ell_has c.l S _ a (by linarith) (by linarith)
  --> left✝ : 0 < K ((1 - 1 * sg (↑c.u / ↑c.v)) / 2)
  --> a1 : (ell c.S c.big c.l).1.Has (↑c.S / K ((1 - 1 * sg (↑c.u / ↑c.v)) / 2))
  --> a2 : (ell c.S c.big c.l).2.Has (↑c.S ^ 2 * P ((1 - 1 * sg (↑c.u / ↑c.v)) / 2) / K ((1 - 1 * sg (↑c.u / ↑c.v)) / 2))
  obtain ⟨_, b1, b2⟩ := ell_has c.k S _ b (by linarith) (by linarith)
  --> left✝ : 0 < K ((1 - -1 * sg (↑c.u / ↑c.v)) / 2)
  --> b1 : (ell c.S c.small c.k).1.Has (↑c.S / K ((1 - -1 * sg (↑c.u / ↑c.v)) / 2))
  --> b2 : (ell c.S c.small c.k).2.Has (↑c.S ^ 2 * P ((1 - -1 * sg (↑c.u / ↑c.v)) / 2) / K ((1 - -1 * sg (↑c.u / ↑c.v)) / 2))
  have d := (a1.mul b1).mul (has_nat (c.S * c.S))
  --> d : (((ell c.S c.big c.l).1.mul (ell c.S c.small c.k).1).mul (nat (c.S * c.S))).Has (↑c.S / K ((1 - 1 * sg (↑c.u / ↑c.v)) / 2) * (↑c.S / K ((1 - -1 * sg (↑c.u / ↑c.v)) / 2)) * ↑(c.S * c.S))
  have sub {a b : Ball} {x y t : ℝ} (h : a.Has x) (k : b.Has y) (p : 0 ≤ t) (e : x - y = t) := (h.sub k (by linarith)).eq e
  --> sub : ∀ {a b : Ball} {x y t : ℝ}, a.Has x → b.Has y → 0 ≤ t → x - y = t → (a.sub b).Has t
  refine ⟨_, _, t.1.le, J, d, sub ((has_nat _).half.add ((s.add ((has_nat 6).mul a2)).mul b2)) (s.mul a2)
    (mul_nonneg (w_nonneg _) d.nonneg) ?_⟩
  simp only [w_low.2 _ t, KK, PP, Cert.S]; push_cast
  generalize (1 - 1 * sg _) / 2 = m at *; generalize (1 - -1 * sg _) / 2 = k at *
  --> m : ℝ;  a : c.big.Has (↑c.S ^ 2 * (1 - m));  left✝¹ : 0 < K m
  --> a1 : (ell c.S c.big c.l).1.Has (↑c.S / K m);  a2 : (ell c.S c.big c.l).2.Has (↑c.S ^ 2 * P m / K m)
  --> k : ℝ;  b : c.small.Has (↑c.S ^ 2 * (1 - k));  left✝ : 0 < K k
  --> b1 : (ell c.S c.small c.k).1.Has (↑c.S / K k)
  --> b2 : (ell c.S c.small c.k).2.Has (↑c.S ^ 2 * P k / K k)
  --> d : … (↑c.S / K m * (↑c.S / K k) * ↑(c.S * c.S))  ⊢ (long)
  field_simp; /-> ⊢ ↑c.u ^ 2 * K m * K k + ↑c.v ^ 2 * 2 * (sg (↑c.u / ↑c.v) * K m + 6 * P m) * P k - ↑c.v ^ 2 * 2 * sg (↑c.u / ↑c.v) * P m * K k = ↑c.u ^ 2 * K m * K k - ↑c.v ^ 2 * 2 * sg (↑c.u / ↑c.v) * (-(K m * P k) + P m * K k) - -(↑c.v ^ 2 * 2 * 6 * P m * P k) -/ ring

lemma high_ok (c : Cert) (u v : ℕ) (h : c.u = u ∧ c.v = v ∧ 0 < u ∧ u ≤ v) (J : zCoupling = 2 * (u / v : ℝ)⁻¹) : Encloses c.high := by
  obtain ⟨rfl, rfl, u, h⟩ := h
  --> J : zCoupling = 2 * (↑c.u / ↑c.v)⁻¹;  u : 0 < c.u;  h : c.u ≤ c.v
  have v := u.trans_le h
  --> v : 0 < c.v
  have t : (c.u / c.v : ℝ) ∈ Set.Ioc 0 1 := ⟨by positivity, (div_le_one (by positivity)).2 (by simpa)⟩
  obtain ⟨S, _, _, s, a, -⟩ := c.has h v
  --> S : 0 < ↑c.S;  left✝¹ : 0 ≤ sg (↑c.u / ↑c.v);  left✝ : sg (↑c.u / ↑c.v) ≤ 1
  --> s : c.sig.Has (↑c.S ^ 2 * sg (↑c.u / ↑c.v))
  --> a : c.big.Has (↑c.S ^ 2 * (1 - (1 - 1 * sg (↑c.u / ↑c.v)) / 2))
  obtain ⟨_, a1, a2⟩ := ell_has c.l S _ a (by linarith) (by linarith)
  --> left✝ : 0 < K ((1 - 1 * sg (↑c.u / ↑c.v)) / 2)
  --> a1 : (ell c.S c.big c.l).1.Has (↑c.S / K ((1 - 1 * sg (↑c.u / ↑c.v)) / 2))
  --> a2 : (ell c.S c.big c.l).2.Has (↑c.S ^ 2 * P ((1 - 1 * sg (↑c.u / ↑c.v)) / 2) / K ((1 - 1 * sg (↑c.u / ↑c.v)) / 2))
  refine ⟨_, _, by positivity, J, (a1.mul a1).mul (has_nat _),
    ((has_nat _).mul ((has_nat _).half.add ((((has_nat 4).mul s).add ((has_nat 6).mul a2)).mul a2))).eq ?_⟩
  rw [← inv_mul_cancel_left₀ t.1.ne' (w _), (w_high t).1]
  simp only [KK, PP, Cert.S]; push_cast [Nat.mul_le_mul h h]
  generalize (1 - 1 * sg _) / 2 = m at *
  --> m : ℝ;  a : c.big.Has (↑c.S ^ 2 * (1 - m));  left✝ : 0 < K m
  --> a1 : (ell c.S c.big c.l).1.Has (↑c.S / K m);  a2 : (ell c.S c.big c.l).2.Has (↑c.S ^ 2 * P m / K m)
  --> ⊢ (long)
  field_simp; /-> ⊢ (↑c.v ^ 2 + (↑c.v ^ 2 - ↑c.u ^ 2)) * K m ^ 2 + ↑c.v ^ 2 * 2 * P m * (4 * sg (↑c.u / ↑c.v) * K m + 6 * P m) = K m * (K m * (↑c.v ^ 2 * 2 - ↑c.u ^ 2) + ↑c.v ^ 2 * 2 * 4 * sg (↑c.u / ↑c.v) * P m) + ↑c.v ^ 2 * 2 * 6 * P m ^ 2 -/ ring

lemma zero_ok (c : Cert) (u v : ℕ) (h : c.u = u ∧ c.v = v ∧ u = 1 ∧ v = 1) (J : zCoupling = 2 * 0) : Encloses c.zero := by
  obtain ⟨rfl, rfl, u, v⟩ := h
  --> u : c.u = 1;  v : c.v = 1
  obtain ⟨S, -, -, -, a, -⟩ := c.has (by omega) (by omega)
  --> S : 0 < ↑c.S;  a : c.big.Has (↑c.S ^ 2 * (1 - (1 - 1 * sg (↑c.u / ↑c.v)) / 2))
  obtain ⟨_, a1, a2⟩ := ell_has c.l S 2⁻¹ (a.eq (by simp [u, v])) (by norm_num) (by norm_num)
  --> left✝ : 0 < K 2⁻¹;  a1 : (ell c.S c.big c.l).1.Has (↑c.S / K 2⁻¹)
  --> a2 : (ell c.S c.big c.l).2.Has (↑c.S ^ 2 * P 2⁻¹ / K 2⁻¹)
  refine ⟨_, _, le_rfl, J, a1.mul a1, (a2.add a2).eq ?_⟩
  --> ⊢ ↑c.S ^ 2 * P 2⁻¹ / K 2⁻¹ + ↑c.S ^ 2 * P 2⁻¹ / K 2⁻¹ = w 0 * (↑c.S / K 2⁻¹ * (↑c.S / K 2⁻¹))
  rw [w_low.1]; generalize (2⁻¹ : ℝ) = m at *; field_simp; /-> m : ℝ;  left✝ : 0 < K m;  a1 : (ell c.S c.big c.l).1.Has (↑c.S / K m);  a2 : (ell c.S c.big c.l).2.Has (↑c.S ^ 2 * P m / K m)  ⊢ P m * (1 + 1) = P m * 2 -/ ring

def between (q : Ball × Ball) (a e b f : ℕ) : Bool :=
  Nat.ble ((q.1.c + q.1.r) * 10 ^ e + 1) (a * q.2.c) && Nat.ble (b * (q.2.c + q.2.r) + 1) (q.1.c * 10 ^ f)

theorem Encloses.bounds {q : Ball × Ball} (H : Encloses q) {a e b f : ℕ} (h : between q a e b f = true) :
    Claim (-OfScientific.ofScientific a true e) ∧ ¬Claim (-OfScientific.ofScientific b true f) := by
  obtain ⟨z, d, hz, J, hd, hn⟩ := H
  --> z d : ℝ;  hz : 0 ≤ z;  J : zCoupling = 2 * z;  hd : q.2.Has d;  hn : q.1.Has (w z * d)
  have sci (m e : ℕ) : (OfScientific.ofScientific m true e : ℝ) = m / 10 ^ e := by
    rw [← Rat.cast_ofScientific, ← Rat.ofScientific_eq_ofScientific, Rat.ofScientific_true_def, Rat.mkRat_eq_div]; simp; /-> ⊢ ↑(OfNat.ofNat m) / 10 ^ OfNat.ofNat e = ↑m / 10 ^ e -/ rfl
  simp only [between, Bool.and_eq_true, Nat.ble_eq] at h
  --> h : (q.1.c + q.1.r) * 10 ^ e + 1 ≤ a * q.2.c ∧ b * (q.2.c + q.2.r) + 1 ≤ q.1.c * 10 ^ f
  rify at h
  --> h : (↑q.1.c + ↑q.1.r) * 10 ^ e + 1 ≤ ↑a * ↑q.2.c ∧ ↑b * (↑q.2.c + ↑q.2.r) + 1 ≤ ↑q.1.c * 10 ^ f
  refine exact_energy hz J ?_ ?_
  --> ⊢ w z < OfScientific.ofScientific a true e
  · rw [sci, lt_div_iff₀ (by positivity)]
    --> ⊢ w z * 10 ^ e < ↑a
    refine lt_of_mul_lt_mul_right ?_ hd.nonneg
    --> ⊢ w z * 10 ^ e * d < ↑a * d
    linarith [mul_le_mul_of_nonneg_right hn.2 (show (0:ℝ) ≤ 10 ^ e by positivity), mul_le_mul_of_nonneg_left hd.1 a.cast_nonneg]
  --> ⊢ OfScientific.ofScientific b true f < w z
  · rw [sci, div_lt_iff₀ (by positivity)]
    --> ⊢ ↑b < w z * 10 ^ f
    refine lt_of_mul_lt_mul_right ?_ hd.nonneg
    --> ⊢ ↑b * d < w z * 10 ^ f * d
    linarith [mul_le_mul_of_nonneg_right hn.1 (show (0:ℝ) ≤ 10 ^ f by positivity), mul_le_mul_of_nonneg_left hd.2 b.cast_nonneg]

/-! The guesses are computed while this file compiles. The kernel checks each one by squaring it. -/

def isqrt : ℕ → ℕ → ℕ
  | 0, n => n.sqrt
  | f+1, n => if n.log2 < 200 then n.sqrt else
    let k := n.log2 / 4 - 4
    let s := isqrt f (n >>> (2 * k)) <<< k
    let s := (s + n / s) / 2
    if n < s * s then s - 1 else s

def guesses : ℕ → Ball → Ball → List ℕ
  | 0, _, _ => []
  | f+1, a, q =>
    let s := isqrt 64 q.c; let b := q.root s
    s :: if a.c ≤ b.c + b.r + 1000 then [] else guesses f (a.add b).half (a.mul b)

def glue (a b k : ℕ) : ℕ := Nat.add (Nat.shiftLeft a k) b

open Lean in
/-- A long number as a tree of short numerals, which are quicker to print and read. -/
def numeral : ℕ → ℕ → Expr
  | 0, n => mkRawNatLit n
  | d+1, n =>
    let k := 2048 <<< d; let a := n >>> k
    if a = 0 then numeral d n else mkApp3 (mkConst ``glue) (numeral d a) (numeral d (n - a <<< k)) (mkRawNatLit k)

open Lean in
/-- Defines `cert : Cert`. Only the gapless phase needs the second AGM. -/
def defineCert (u v p : ℕ) (gapless : Bool) : MetaM Unit := do
  let c : Cert := ⟨u, v, p, isqrt 64 ((v * v - u * u) <<< (2 * p)), [], []⟩
  let define (name type : Name) (value : Expr) : MetaM Expr := do
    addDecl (.defnDecl { name, levelParams := [], type := mkConst type, value, hints := .abbrev, safety := .safe })
    return mkConst name
  let list (name : Name) (q : Ball) : MetaM Expr := do
    Meta.mkListLit (mkConst ``Nat) (← (guesses 64 (nat c.S) q).zipIdx.mapM fun (s, i) =>
      define (name.appendIndexAfter i) ``Nat (numeral 14 s))
  discard <| define `cert ``Cert (mkApp6 (mkConst ``Cert.mk) (mkRawNatLit u) (mkRawNatLit v) (mkRawNatLit p)
    (← define `guess ``Nat (numeral 14 c.s)) (← list `guessA c.big) (← list `guessB (if gapless then c.small else nat (c.S * c.S))))

end Kitaev

run_meta Kitaev.defineCert 3 5 4584433 true

theorem enclosure : Kitaev.Encloses cert.low :=
  Kitaev.low_ok cert 3 5 ⟨rfl, rfl, by norm_num, by norm_num⟩ (by norm_num [zCoupling])

theorem main : Facts → Claim (-0.843408934204672408123207…(1380000 characters)) ∧ ¬Claim (-0.843408934204672408123207…(1380000 characters)) :=
  fun _ => enclosure.bounds (by decide +kernel)
```
